# CH₃Be₂FN among 5 model water molecules: bounds proved in Lean

## Problem

I want rigorous lower and upper bounds on the change in the ground-state energy of the cluster CH₃Be₂FN when 5 model water molecules are put around it, in hartree. Each is three fixed, smeared charges, which the Lean file lists, and a charge q has the electrostatic potential q/√(r² + 1) at a distance of r bohr. That potential acts on all the system's charges, and the water molecules' energy among themselves is left out. The change is the energy with them minus that without them. Otherwise the Hamiltonian is the nonrelativistic Coulomb one, with fixed point nuclei, and the energy includes their repulsion. The Lean file below gives their positions in bohr.

## Result

The exact value is between -1.252821316 and 2.630595966.

## The claim in Lean 4

```lean
import Mathlib

open MeasureTheory

abbrev Space := EuclideanSpace ℝ (Fin 3)

/-- `N` quantum particles: their masses, their potential energy, and a condition on their wave function. -/
structure Particles (N : ℕ) where
  mass : Fin N → ℝ
  potential : (Fin N → Space) → ℝ
  Allowed : ((Fin N → Space) → ℝ) → Prop

def Particles.IsState {N : ℕ} (S : Particles N) (ψ : (Fin N → Space) → ℝ) : Prop :=
  ContDiff ℝ (⊤ : ℕ∞) ψ ∧ HasCompactSupport ψ ∧ S.Allowed ψ ∧ ∫ x, ψ x ^ 2 = 1

noncomputable def kinetic {N : ℕ} (mass : Fin N → ℝ) (ψ : (Fin N → Space) → ℝ)
    (x : Fin N → Space) : ℝ :=
  ∑ i, ∑ k, fderiv ℝ ψ x (Pi.single i (EuclideanSpace.single k 1)) ^ 2 / (2 * mass i)

noncomputable def Particles.energy {N : ℕ} (S : Particles N) (ψ : (Fin N → Space) → ℝ) : ℝ :=
  ∫ x, (kinetic S.mass ψ x + S.potential x * ψ x ^ 2)

noncomputable def Particles.groundEnergy {N : ℕ} (S : Particles N) : ℝ :=
  sInf (S.energy '' {ψ | S.IsState ψ})

/-- The Pauli principle for electrons, of which the first `up` have spin up and the rest spin down. -/
def Pauli {N : ℕ} (up : ℕ) (ψ : (Fin N → Space) → ℝ) : Prop :=
  ∀ i j : Fin N, i ≠ j → (i.val < up ↔ j.val < up) → ∀ x, ψ (x ∘ Equiv.swap i j) = -ψ x

/-- The Coulomb energy of electrons at `x`, among nuclei given as (charge, position). -/
noncomputable def coulomb {N : ℕ} (nuclei : List (ℝ × Space)) (x : Fin N → Space) : ℝ :=
  ∑ i, ((∑ j ∈ Finset.Iio i, 1 / ‖x i - x j‖) - (nuclei.map fun n => n.1 / ‖x i - n.2‖).sum)

/-- The Coulomb repulsion of the nuclei, with each pair counted once. -/
noncomputable def nuclearRepulsion : List (ℝ × Space) → ℝ
  | [] => 0
  | n :: rest => (rest.map fun m => n.1 * m.1 / ‖n.2 - m.2‖).sum + nuclearRepulsion rest

/-- `N` electrons, `up` of them with spin up, among fixed nuclei. -/
noncomputable def molecule (N up : ℕ) (nuclei : List (ℝ × Space)) : Particles N where
  mass _ := 1
  potential x := coulomb nuclei x + nuclearRepulsion nuclei
  Allowed := Pauli up

/-- The same particles, with a further condition on their wave function. -/
def Particles.restrict {N : ℕ} (S : Particles N) (P : ((Fin N → Space) → ℝ) → Prop) : Particles N :=
  { S with Allowed := fun ψ => S.Allowed ψ ∧ P ψ }

/-- The same particles, with `V` added to their potential energy. -/
def Particles.perturb {N : ℕ} (S : Particles N) (V : (Fin N → Space) → ℝ) : Particles N :=
  { S with potential := fun x => S.potential x + V x }

/-- The energy levels, by the min-max principle. They are counted from 0, with multiplicity. -/
noncomputable def Particles.level {N : ℕ} (S : Particles N) (k : ℕ) : ℝ :=
  sInf {E | ∃ ψ : Fin (k + 1) → (Fin N → Space) → ℝ, ∀ c : Fin (k + 1) → ℝ, ∑ a, c a ^ 2 = 1 →
    S.IsState (∑ a, c a • ψ a) ∧ S.energy (∑ a, c a • ψ a) ≤ E}

noncomputable def mean {N : ℕ} (f ψ : (Fin N → Space) → ℝ) : ℝ :=
  ∫ x, f x * ψ x ^ 2

/-- The value of `A` in the ground state, or its least value if there are several: the lower limit of
`A ψ` as the energy of `ψ` tends to the lowest. -/
noncomputable def Particles.groundValue {N : ℕ} (S : Particles N) (A : ((Fin N → Space) → ℝ) → ℝ) : ℝ :=
  sSup {a | ∃ ε > 0, ∀ ψ, S.IsState ψ → S.energy ψ ≤ S.groundEnergy + ε → a ≤ A ψ}

/-- The energy of the nuclei, and of electrons at `x`, in an external electrostatic potential `φ`. -/
noncomputable def electrostatic {N : ℕ} (φ : Space → ℝ) (nuclei : List (ℝ × Space))
    (x : Fin N → Space) : ℝ :=
  (nuclei.map fun n => n.1 * φ n.2).sum - ∑ i, φ (x i)

/-- The electrostatic potential of smeared charges, given as (charge, position). -/
noncomputable def softPotential (charges : List (ℝ × Space)) (r : Space) : ℝ :=
  (charges.map fun q => q.1 / √(‖r - q.2‖ ^ 2 + 1)).sum

noncomputable def nuclei : List (ℝ × Space) :=
  [(4, !₂[-0.062, -2.38, -2.857]), (7, !₂[0.486, 0.01, -1.328]), (6, !₂[0.711, 0.613, 1.165]),
   (4, !₂[-0.566, 2.74, -1.795]), (9, !₂[-0.628, -0.794, 2.868]), (1, !₂[-0.538, -4.316, -4.361]),
   (1, !₂[2.458, 1.315, 2.021]), (1, !₂[-1.429, 4.958, -2.563])]

noncomputable def solvent : List (ℝ × Space) :=
  [(-0.834, !₂[-4.2, -6.04, -4.18]), (0.417, !₂[-5.46, -5.23, -5.2]), (0.417, !₂[-2.9, -4.8, -4.01]),
   (-0.834, !₂[-5.67, 0.78, -1.96]), (0.417, !₂[-6.25, 2.28, -2.78]), (0.417, !₂[-4.3, 0.19, -2.98]),
   (-0.834, !₂[-2.23, 1.74, -7.02]), (0.417, !₂[-2.33, 2.16, -8.78]), (0.417, !₂[-2.73, 3.25, -6.17]),
   (-0.834, !₂[-2.06, 9.05, -0.66]), (0.417, !₂[-3.83, 9.14, -1.02]), (0.417, !₂[-1.97, 8.66, 1.1]),
   (-0.834, !₂[5.78, -1.37, 0.86]), (0.417, !₂[5.06, 0.28, 1.06]), (0.417, !₂[7.37, -1.27, 1.7])]

noncomputable def quantity : ℝ :=
  ((molecule 33 17 nuclei).perturb (electrostatic (softPotential solvent) nuclei)).groundEnergy -
    (molecule 33 17 nuclei).groundEnergy

def Claim (bound : ℝ) : Prop :=
  bound ≤ quantity
```

## Numerical facts

These assertions were checked in ball arithmetic. The proof assumes them, as the proposition `Facts` about exact real numbers, with their definitions in the namespace `Numerics`. A body of `...` stands for an array in the certificate.

```python
bits = 64
# Index p = 0, 1 selects the coupling lam(p) < 0, lam(p) > 1 to the solvent.
def ql(i: Nat) -> Real:
    return 4 if i == 0 else 7 if i == 1 else 6 if i == 2 else 4 if i == 3 else 9 if i == 4 else 1 if i == 5 else 1 if i == 6 else 1 if i == 7 else -0.834 if i == 8 else 0.417 if i == 9 else 0.417 if i == 10 else -0.834 if i == 11 else 0.417 if i == 12 else 0.417 if i == 13 else -0.834 if i == 14 else 0.417 if i == 15 else 0.417 if i == 16 else -0.834 if i == 17 else 0.417 if i == 18 else 0.417 if i == 19 else -0.834 if i == 20 else 0.417 if i == 21 else 0.417
@table(23)
def chg(i: Nat) -> Real:
    return ql(i)
# Left out here: 3 repetitive lines, which define pos.

def vol(a: Real) -> Real:
    t = pi / a
    return t * sqrt(t)
def ov(a: Real, b: Real, d: Real) -> Real:
    return vol(a + b) * exp(-(a * b / (a + b) * d))
def wt(a: Nat, b: Nat) -> Real:
    return 0.5 if a == b else 1
@table(23, 23)
def dist2(i: Nat, j: Nat) -> Real:
    return sum((pos(i, k) - pos(j, k)) ** 2 for k in range(3))
enn = sum(chg(i) * chg(j) / sqrt(dist2(i, j)) if i < j else 0 for i in range(8) for j in range(8))
cnuc = sum(chg(i) * sum(chg(8 + j) / sqrt(dist2(i, 8 + j) + 1) for j in range(15)) for i in range(8))
def lam(p: Nat) -> Real:
    return -16.5 if p == 0 else 36
eps = 0.0000025
tau = 0.5 - 132 * eps
def theta() -> Real: ...
def kap() -> Real: ...
assert 0 < theta() and theta() < tau and 0 < kap()

# One-sided Gaussian fits of radial functions
def fe(f: Nat, k: Nat) -> Real: ...
def fc(f: Nat, k: Nat) -> Real: ...
def fx(f: Nat, k: Nat) -> Real:
    return fe(0, k) if f < 3 else fe(f, k)
def fl(f: Nat) -> Nat:
    return 10 if f == 1 or f == 2 else 24 if f == 3 else 16 if f == 6 else 22
def fit(f: Nat, r: Real) -> Real:
    return sum(fc(f, k) * exp(-(fx(f, k) * r ** 2)) for k in range(fl(f)))
assert all(fx(f, 0) == 0 and all(0 < fx(f, k + 1) and 0 <= fc(f, k + 1) for k in range(fl(f) - 1)) for f in range(7))
assert all(0 <= fx(0, k) for k in range(22)) and 0 <= fc(0, 0) and 0 <= fc(6, 0)
def rg(a: Real, h: Real, i: Nat) -> Real:
    return a * exp(h * i)
def cou(d: Real, r: Real) -> Real:
    return 1 / sqrt(r ** 2 + d)
def grn(r: Real) -> Real:
    return 1 / (4 * (tau - theta()) * r ** 2 + kap())
ng = 700000
def r0(i: Nat) -> Real:
    return rg(0.000002, 0.00003, i)
def r1(i: Nat) -> Real:
    return rg(0.001, 0.000021, i)
def r2(i: Nat) -> Real:
    return rg(0.001, 0.002, i)
assert all(cou(0, r0(i)) <= fit(0, r0(i + 1)) + eps / r0(i + 1) ** 2 for i in range(ng)) and cou(0, r0(ng)) <= fc(0, 0)
assert all(cou(1, r1(i)) <= fit(1, r1(i + 1)) for i in range(ng)) and cou(1, r1(ng)) <= fc(1, 0) and 1 <= fit(1, r1(0))
def dl(f: Nat) -> Real:
    return 1 if f == 0 else 0
assert all(all(fit(f + 2, r1(i)) <= cou(dl(f), r1(i + 1)) for i in range(ng)) and fit(f + 2, r1(ng)) <= 0 and fit(f + 2, 0) <= cou(dl(f), r1(0)) for f in range(4))
assert all(grn(r2(i)) <= fit(6, r2(i + 1)) for i in range(8500)) and grn(r2(8500)) <= fc(6, 0) and grn(0) <= fit(6, r2(0))

# The dictionary of Gaussian potentials
def cen(j: Nat) -> Nat:
    return j // 22 if j < 176 else 8 + (j - 176) // 10
def cls(j: Nat) -> Nat:
    return j % 22 if j < 176 else (j - 176) % 10
@table(326)
def db(j: Nat) -> Real:
    return fx(0, cls(j))
def vext(p: Nat, j: Nat) -> Real:
    return -chg(cen(j)) * fc(0, cls(j)) if j < 176 else -(lam(p) * chg(cen(j))) * fc(1 if 0 < lam(p) * chg(cen(j)) else 2, cls(j))
# Positive definite kernels below 1/r, and their mean fields
def nt(p: Nat) -> Nat: ...
def tk(p: Nat, t: Nat) -> Nat: ...
def tj(p: Nat, t: Nat) -> Nat: ...
def tc(p: Nat, t: Nat) -> Real: ...
def ty(p: Nat, t: Nat, j: Nat) -> Real: ...
def al(p: Nat, t: Nat) -> Real:
    return fx(p + 4, tk(p, t) + 1) - db(tj(p, t)) / 4
def bp(p: Nat, t: Nat, j: Nat) -> Real:
    return db(j) - db(tj(p, t)) / 2
assert all(tk(p, t) < 21 and tj(p, t) < 326 and 0 <= tc(p, t) and 0 < al(p, t) and all(ty(p, t, j) == 0 or (0 < bp(p, t, j) and bp(p, t, j) < 2 * al(p, t)) for j in range(326)) for p in range(2) for t in range(nt(p)))
def sq_(p: Nat, t: Nat, j: Nat) -> Real:
    return 1 if ty(p, t, j) == 0 else 2 * al(p, t) * bp(p, t, j) / (2 * al(p, t) - bp(p, t, j))
def sc_(p: Nat, t: Nat, j: Nat, k: Nat) -> Real:
    return (db(j) * pos(cen(j), k) + -(db(tj(p, t)) / 2) * pos(cen(tj(p, t)), k)) / bp(p, t, j)
def sa_(p: Nat, t: Nat, j: Nat) -> Real:
    return ty(p, t, j) * exp(-(db(j) * -(db(tj(p, t)) / 2) / bp(p, t, j) * dist2(cen(j), cen(tj(p, t))))) / vol(2 * al(p, t) + sq_(p, t, j))
def cost(p: Nat, t: Nat) -> Real:
    return vol(2 * al(p, t) + 2 * al(p, t)) * sum(0 if ty(p, t, i) == 0 or ty(p, t, j) == 0 else sa_(p, t, i) * sa_(p, t, j) * ov(sq_(p, t, i), sq_(p, t, j), sum((sc_(p, t, i, k) - sc_(p, t, j, k)) ** 2 for k in range(3))) for i in range(326) for j in range(326))
def rho(p: Nat) -> Real: ...
@table(2, 326)
def vv(p: Nat, j: Nat) -> Real:
    return vext(p, j) + sum(tc(p, t) * ty(p, t, j) - (tc(p, t) / 2 if j == tj(p, t) else 0) for t in range(nt(p))) - (rho(p) if j == 0 else 0)

# Disjoint cells, and trees of boxes that prove pointwise bounds
def nc(p: Nat) -> Nat: ...
def ne() -> Nat: ...
def ep(p: Nat, k: Nat, e: Nat) -> Real: ...
def il(p: Nat, c: Nat, k: Nat) -> Nat: ...
def ih(p: Nat, c: Nat, k: Nat) -> Nat: ...
def cu(p: Nat, c: Nat) -> Real: ...
def cl(p: Nat, c: Nat, k: Nat) -> Real:
    return ep(p, k, il(p, c, k))
def ch(p: Nat, c: Nat, k: Nat) -> Real:
    return ep(p, k, ih(p, c, k))
assert all(0 < cu(p, c) and all(cl(p, c, k) < ch(p, c, k) and cu(p, c) * (ch(p, c, k) - cl(p, c, k)) ** 2 <= 3.14 ** 2 * theta() for k in range(3)) for p in range(2) for c in range(nc(p)))
def sep(p: Nat, c: Nat, d: Nat, k: Nat) -> Real:
    return min(ch(p, c, k), ch(p, d, k)) - max(cl(p, c, k), cl(p, d, k))
assert all(sep(p, c, d, 0) <= 0 or sep(p, c, d, 1) <= 0 or sep(p, c, d, 2) <= 0 for p in range(2) for c in range(nc(p)) for d in range(c))
@table(2, 22, 326)
def cf(p: Nat, s: Nat, j: Nat) -> Real:
    return vv(p, j) if s == 0 else sum(-tc(p, t) if j == tj(p, t) and tk(p, t) + 1 == s else 0 for t in range(nt(p)))
def thr(p: Nat, s: Nat) -> Real:
    return kap() if s == 0 else -fc(p + 4, s)
def nn(p: Nat) -> Nat: ...
def lo(p: Nat, n: Nat, k: Nat) -> Real: ...
def hi(p: Nat, n: Nat, k: Nat) -> Real: ...
def sid(p: Nat, n: Nat) -> Nat: ...
def kind(p: Nat, n: Nat) -> Nat: ...
def nx(p: Nat, n: Nat) -> Nat: ...
def tb(v: Real, b: Real, d: Real, e: Real, h: Real) -> Real:
    return v * exp(-(b * d)) if not v == 0 and b * (2 * e + h) < 1.9 else 0
def ta(v: Real, b: Real, w: Real, e: Real, h: Real, m: Real) -> Real:
    return 0 if v == 0 else (w * (1 - b * h) if 0 < v else w * (exp(2 * b * e) - 2 * b * e)) if b * (2 * e + h) < 1.9 else 0 if 0 < v else v * exp(-(b * m))
def lb(p: Nat, n: Nat) -> Real:
    @table(3)
    def h(k: Nat) -> Real:
        return (hi(p, n, k) - lo(p, n, k)) / 2
    hh = sum(h(k) ** 2 for k in range(3))
    @table(23, 3)
    def r(i: Nat, k: Nat) -> Real:
        return (hi(p, n, k) + lo(p, n, k)) / 2 - pos(i, k)
    @table(23)
    def d(i: Nat) -> Real:
        return sum(r(i, k) ** 2 for k in range(3))
    @table(23)
    def e(i: Nat) -> Real:
        return sum(abs(r(i, k)) * h(k) for k in range(3))
    @table(23)
    def m(i: Nat) -> Real:
        return sum(max(abs(r(i, k)) - h(k), 0) ** 2 for k in range(3))
    @table(326)
    def w(j: Nat) -> Real:
        return tb(cf(p, sid(p, n), j), db(j), d(cen(j)), e(cen(j)), hh)
    return sum(ta(cf(p, sid(p, n), j), db(j), w(j), e(cen(j)), hh, m(cen(j))) for j in range(326)) - 2 * sum(abs(sum(w(j) * db(j) * r(cen(j), k) for j in range(326))) * h(k) for k in range(3))
assert all((kind(p, n) < 3 and n < nx(p, n) and nx(p, n) + 1 < nn(p) and sid(p, nx(p, n)) == sid(p, n) and sid(p, nx(p, n) + 1) == sid(p, n) and hi(p, nx(p, n), kind(p, n)) == lo(p, nx(p, n) + 1, kind(p, n)) and all(lo(p, nx(p, n), k) == lo(p, n, k) and hi(p, nx(p, n) + 1, k) == hi(p, n, k) and (k == kind(p, n) or (hi(p, nx(p, n), k) == hi(p, n, k) and lo(p, nx(p, n) + 1, k) == lo(p, n, k))) for k in range(3))) or (kind(p, n) == 3 and thr(p, sid(p, n)) <= lb(p, n)) or (sid(p, n) == 0 and nx(p, n) < nc(p) and all(cl(p, nx(p, n), k) <= lo(p, n, k) and hi(p, n, k) <= ch(p, nx(p, n), k) for k in range(3)) and kap() - cu(p, nx(p, n)) <= lb(p, n)) for p in range(2) for n in range(nn(p)))
assert all(s < nn(p) and sid(p, s) == s and all(lo(p, s, k) == -1024 and hi(p, s, k) == 1024 for k in range(3)) and thr(p, s) <= sum(cf(p, s, j) if db(j) == 0 else -abs(cf(p, s, j)) * exp(-(db(j) * 1000000)) for j in range(326)) for p in range(2) for s in range(22))
assert all(abs(pos(cen(j), k)) <= 24 for j in range(326) for k in range(3))

# Approximate eigenfunctions of the one-body operator
def nb() -> Nat: ...
def nm() -> Nat: ...
def nf() -> Nat: ...
def nx2() -> Nat: ...
def ce(k: Nat) -> Real: ...
def bk(p: Nat, a: Nat) -> Nat: ...
def bc(p: Nat, a: Nat, k: Nat) -> Real: ...
def co(p: Nat, i: Nat, a: Nat) -> Real: ...
def cx(p: Nat, i: Nat, a: Nat) -> Real: ...
def be(p: Nat, a: Nat) -> Real:
    return ce(bk(p, a))
assert all(0 < be(p, a) for p in range(2) for a in range(nb()))
def bd(p: Nat, a: Nat, b: Nat) -> Real:
    return sum((bc(p, a, k) - bc(p, b, k)) ** 2 for k in range(3))
@table(2, nb(), nb())
def pS(p: Nat, a: Nat, b: Nat) -> Real:
    return ov(be(p, a), be(p, b), bd(p, a, b))
big = 10000

# Step 1: the operator is positive, up to a form of finite rank in those functions
@table(15)
def ha(t: Nat) -> Real:
    return 1 / fx(6, t + 1)
@table(15)
def hw(t: Nat) -> Real:
    return fc(6, t + 1) / vol(ha(t))
def e1(a: Real, x: Real) -> Real:
    return sqrt(pi) / (2 * sqrt(a)) * erf(sqrt(a) * x)
def e2(a: Real, x: Real) -> Real:
    return x * e1(a, x) + exp(-(a * x ** 2)) / (2 * a)
@table(2, 3, ne(), ne(), 15)
def te(p: Nat, k: Nat, i: Nat, j: Nat, t: Nat) -> Real:
    return e2(ha(t), ep(p, k, i) - ep(p, k, j))
def cv(p: Nat, c: Nat) -> Real:
    return prod(ch(p, c, k) - cl(p, c, k) for k in range(3))
def gcc(p: Nat, c: Nat, d: Nat) -> Real:
    return fc(6, 0) * (cv(p, c) if c == d else 0) + sum(hw(t) * prod(te(p, k, ih(p, c, k), il(p, d, k), t) - te(p, k, il(p, c, k), il(p, d, k), t) - (te(p, k, ih(p, c, k), ih(p, d, k), t) - te(p, k, il(p, c, k), ih(p, d, k), t)) for k in range(3)) for t in range(15))
@table(2, nb(), 16, 3, ne())
def tg(p: Nat, a: Nat, t: Nat, k: Nat, e: Nat) -> Real:
    return e1(be(p, a) if t == 0 else ha(t - 1) * be(p, a) / (ha(t - 1) + be(p, a)), ep(p, k, e) - bc(p, a, k))
def cg(p: Nat, c: Nat, a: Nat, t: Nat) -> Real:
    return prod(tg(p, a, t, k, ih(p, c, k)) - tg(p, a, t, k, il(p, c, k)) for k in range(3))
@table(2, nb(), 15)
def hv(p: Nat, a: Nat, t: Nat) -> Real:
    return hw(t) * vol(ha(t) + be(p, a))
mc = max(nc(0), nc(1))
@table(2, mc, nb())
def gcg(p: Nat, c: Nat, a: Nat) -> Real:
    return fc(6, 0) * cg(p, c, a, 0) + sum(hv(p, a, t) * cg(p, c, a, t + 1) for t in range(15))
@table(2, nb(), nb())
def pG(p: Nat, a: Nat, b: Nat) -> Real:
    return fc(6, 0) * pS(p, a, b) + sum(hv(p, b, t) * ov(be(p, a), ha(t) * be(p, b) / (ha(t) + be(p, b)), bd(p, a, b)) for t in range(15))
@table(2, nb(), nm())
def hG(p: Nat, a: Nat, j: Nat) -> Real:
    return sum(co(p, j, b) * pG(p, a, b) for b in range(nb()))
@table(2, nm(), nm())
def cG(p: Nat, i: Nat, j: Nat) -> Real:
    return sum(co(p, i, a) * hG(p, a, j) for a in range(nb()))
def mm(p: Nat, c: Nat, i: Nat) -> Real: ...
@table(2, mc, nm())
def zz(p: Nat, c: Nat, i: Nat) -> Real:
    return sum(mm(p, c, j) * cG(p, j, i) for j in range(nm())) - 2 * sum(co(p, i, a) * gcg(p, c, a) for a in range(nb())) + mm(p, c, i) / big
assert all(psd(nc(p), lambda c, d: (cv(p, c) / cu(p, c) if c == d else 0) - gcc(p, c, d) - sum(zz(p, c, i) * mm(p, d, i) for i in range(nm()))) for p in range(2))

# Step 2: residuals bound the sum of the eigenvalues
def lt(a: Real, s: Real, d: Real) -> Real:
    return tau * (6 * a - 4 * a ** 2 * (3 / (2 * s) + d))
@table(2, nb(), nb(), 3)
def pc(p: Nat, a: Nat, b: Nat, k: Nat) -> Real:
    return (be(p, a) * bc(p, a, k) + be(p, b) * bc(p, b, k)) / (be(p, a) + be(p, b))
def pk(p: Nat, a: Nat, b: Nat) -> Real:
    return exp(-(be(p, a) * be(p, b) / (be(p, a) + be(p, b)) * bd(p, a, b)))
def pd(p: Nat, a: Nat, b: Nat, i: Nat) -> Real:
    return sum((pc(p, a, b, k) - pos(i, k)) ** 2 for k in range(3))
def pl(p: Nat, a: Nat, b: Nat, c: Nat) -> Real:
    return lt(be(p, c), be(p, a) + be(p, b), sum((pc(p, a, b, k) - bc(p, c, k)) ** 2 for k in range(3)))
@table(2, nb(), nb())
def tH(p: Nat, a: Nat, b: Nat) -> Real:
    s = be(p, a) + be(p, b)
    return pk(p, a, b) * (vol(s) * pl(p, a, b, b) + sum(vv(p, j) * ov(s, db(j), pd(p, a, b, cen(j))) for j in range(326))) if b <= a else 0
def pH(p: Nat, a: Nat, b: Nat) -> Real:
    return tH(p, a, b) if b <= a else tH(p, b, a)
@table(nx2(), nx2(), 22, 22)
def tv(a: Nat, b: Nat, k: Nat, l: Nat) -> Real:
    return vol(ce(a) + ce(b) + fx(0, k) + fx(0, l))
@table(nx2(), nx2(), 326, 326)
def tt(a: Nat, b: Nat, i: Nat, j: Nat) -> Real:
    return 2 * wt(i, j) * tv(a, b, cls(i), cls(j)) * exp(-(db(i) * db(j) * dist2(cen(i), cen(j)) / (ce(a) + ce(b) + db(i) + db(j)))) if j <= i else 0
def pVV(p: Nat, a: Nat, b: Nat) -> Real:
    s = be(p, a) + be(p, b)
    @table(326)
    def u(i: Nat) -> Real:
        return -(s * db(i) * pd(p, a, b, cen(i)))
    @table(22, 22)
    def w(k: Nat, l: Nat) -> Real:
        return 1 / (s + fx(0, k) + fx(0, l))
    @table(326, 22)
    def e(i: Nat, l: Nat) -> Real:
        return vv(p, i) * exp(u(i) * w(cls(i), l))
    return sum(e(i, cls(j)) * e(j, cls(i)) * tt(bk(p, a), bk(p, b), i, j) for i in range(326) for j in range(i + 1))
def pl2(p: Nat, a: Nat, b: Nat, c: Nat, j: Nat) -> Real:
    s = be(p, a) + be(p, b)
    return lt(be(p, c), s + db(j), sum(((s * pc(p, a, b, k) + db(j) * pos(cen(j), k)) / (s + db(j)) - bc(p, c, k)) ** 2 for k in range(3)))
@table(2, nb(), nb())
def tR(p: Nat, a: Nat, b: Nat) -> Real:
    s = be(p, a) + be(p, b)
    return pk(p, a, b) * (vol(s) * (pl(p, a, b, a) * pl(p, a, b, b) + (4 * tau * be(p, a) * be(p, b)) ** 2 * (3 / (2 * s ** 2) + 2 / s * sum((pc(p, a, b, k) - bc(p, a, k)) * (pc(p, a, b, k) - bc(p, b, k)) for k in range(3)))) + sum(vv(p, j) * ov(s, db(j), pd(p, a, b, cen(j))) * (pl2(p, a, b, a, j) + pl2(p, a, b, b, j)) for j in range(326)) + pVV(p, a, b)) if b <= a else 0
def pR(p: Nat, a: Nat, b: Nat) -> Real:
    return tR(p, a, b) if b <= a else tR(p, b, a)
@table(2, nb(), nm())
def hS(p: Nat, a: Nat, j: Nat) -> Real:
    return sum(co(p, j, b) * pS(p, a, b) for b in range(nb()))
@table(2, nm(), nm())
def cS(p: Nat, i: Nat, j: Nat) -> Real:
    return sum(co(p, i, a) * hS(p, a, j) for a in range(nb()))
@table(2, nb(), nm())
def hH(p: Nat, a: Nat, j: Nat) -> Real:
    return sum(cx(p, j, b) * pH(p, a, b) for b in range(nb()))
@table(2, nm(), nm())
def cH(p: Nat, i: Nat, j: Nat) -> Real:
    return sum(co(p, i, a) * hH(p, a, j) for a in range(nb()))
@table(2, nb(), nm())
def hR(p: Nat, a: Nat, j: Nat) -> Real:
    return sum(cx(p, j, b) * pR(p, a, b) for b in range(nb()))
@table(2, nm(), nm())
def cR(p: Nat, i: Nat, j: Nat) -> Real:
    return sum(cx(p, i, a) * hR(p, a, j) for a in range(nb()))
@table(2, nm(), nm())
def xS(p: Nat, i: Nat, j: Nat) -> Real:
    return sum(cx(p, i, a) * hS(p, a, j) for a in range(nb()))
@table(2, nm(), nm())
def xH(p: Nat, i: Nat, j: Nat) -> Real:
    return sum(cx(p, i, a) * hH(p, a, j) for a in range(nb()))
def gam(p: Nat, i: Nat, j: Nat) -> Real:
    return (cS(p, i, j) if j < nm() else cH(p, i, j - nm())) if i < nm() else (cH(p, j, i - nm()) if j < nm() else cR(p, i - nm(), j - nm()))
def gu(p: Nat, i: Nat, j: Nat) -> Real: ...
def ww(p: Nat, i: Nat, j: Nat) -> Real: ...
def ff(p: Nat, i: Nat, j: Nat) -> Real: ...
def gap(p: Nat) -> Real: ...
@table(2, nm() + nm(), nm() + nm())
def gw(p: Nat, a: Nat, j: Nat) -> Real:
    return sum(ww(p, j, b) * gu(p, a, b) for b in range(nm() + nm()))
def ds(p: Nat, k: Nat, i: Nat) -> Real:
    return (1 if i == k else 0) - xS(p, i, k)
def qq(p: Nat, i: Nat, j: Nat) -> Real:
    return (-xH(p, i, j) - big * sum(ds(p, k, i) * ds(p, k, j) for k in range(nm())) if j < nm() else 2 if j == nm() + i else 0) if i < nm() else 0
assert all(0 < gap(p) and psd(nm() + nm(), lambda i, j: qq(p, i, j) + gap(p) * (2 * ww(p, i, j) - sum(ww(p, i, a) * gw(p, a, j) for a in range(nm() + nm()))) + sum(ff(p, k, i) * ff(p, k, j) for k in range(nf()))) and psd(nm() + nm(), lambda i, j: gu(p, i, j) - gam(p, i, j)) for p in range(2))
def trf(p: Nat) -> Real:
    return sum(ff(p, k, a) * sum(ff(p, k, b) * gam(p, a, b) for b in range(nm() + nm())) for k in range(nf()) for a in range(nm() + nm()))
def cst(p: Nat) -> Real:
    return enn + lam(p) * cnuc + 33 * rho(p) + 528 * fc(p + 4, 0) - sum(tc(p, t) * cost(p, t) for t in range(nt(p))) / 2
def low(p: Nat) -> Real:
    return cst(p) - 33 * gap(p) - 2 * trf(p)

# A Slater determinant
def nh() -> Nat: ...
def oe(a: Nat) -> Real: ...
def oc(a: Nat, k: Nat) -> Real: ...
def o0(i: Nat, a: Nat) -> Real: ...
assert all(0 < oe(a) for a in range(nh()))
def od(a: Nat, b: Nat) -> Real:
    return sum((oc(a, k) - oc(b, k)) ** 2 for k in range(3))
@table(nh(), nh())
def oS(a: Nat, b: Nat) -> Real:
    return ov(oe(a), oe(b), od(a, b))
@table(17, 17)
def so(i: Nat, j: Nat) -> Real:
    return sum(o0(i, a) * sum(o0(j, b) * oS(a, b) for b in range(nh())) for a in range(nh()))
@table(17, 17)
def gs(j: Nat, a: Nat) -> Real:
    return (1 if a == j else 0) - sum(sum(gs(i, b) * so(j, b) for b in range(17)) / sum(gs(i, c) * sum(gs(i, b) * so(c, b) for b in range(17)) for c in range(17)) * gs(i, a) for i in range(j))
def gn(i: Nat) -> Real:
    return sum(gs(i, c) * sum(gs(i, b) * so(c, b) for b in range(17)) for c in range(17))
assert all(0 < gn(i) for i in range(17))
@table(17, nh())
def oo(i: Nat, a: Nat) -> Real:
    return 1 / sqrt(gn(i)) * sum(gs(i, c) * o0(c, a) for c in range(17))
@table(2, nh(), nh())
def dm(s: Nat, a: Nat, b: Nat) -> Real:
    return sum(oo(i, a) * oo(i, b) for i in range(17 - s))
def dt(a: Nat, b: Nat) -> Real:
    return dm(0, a, b) + dm(1, a, b)
@table(nh(), nh(), 3)
def op(a: Nat, b: Nat, k: Nat) -> Real:
    return (oe(a) * oc(a, k) + oe(b) * oc(b, k)) / (oe(a) + oe(b))
def ok(a: Nat, b: Nat) -> Real:
    return exp(-(oe(a) * oe(b) / (oe(a) + oe(b)) * od(a, b)))
def uf(i: Nat) -> Nat:
    return 3 if i < 8 else 2 if 0 < chg(i) else 1
def oh(l: Real, a: Nat, b: Nat) -> Real:
    s = oe(a) + oe(b)
    return ok(a, b) * ((0.5 + 132 * eps) * (vol(s) * (6 * oe(b) - 4 * oe(b) ** 2 * (3 / (2 * s) + sum((op(a, b, k) - oc(b, k)) ** 2 for k in range(3))))) + sum(-((1 if i < 8 else l) * chg(i)) * fc(uf(i), t) * ov(s, fx(uf(i), t), sum((op(a, b, k) - pos(i, k)) ** 2 for k in range(3))) for i in range(23) for t in range(fl(uf(i)))))
def e2t(f: Nat, u: Real, d: Real) -> Real:
    t = 1 / (1 + fx(0, f) * u)
    return fc(0, f) * (t * sqrt(t) * exp(-(fx(0, f) * t * d)))
def eri(a: Nat, b: Nat, c: Nat, d: Nat) -> Real:
    u = 1 / (oe(a) + oe(b)) + 1 / (oe(c) + oe(d))
    r = sum((op(a, b, k) - op(c, d, k)) ** 2 for k in range(3))
    return oS(a, b) * oS(c, d) * sum(e2t(f, u, r) for f in range(22))
def xc(a: Nat, b: Nat, c: Nat, d: Nat) -> Real:
    return dt(a, b) * dt(c, d) - sum(dm(s, a, c) * dm(s, b, d) for s in range(2))
@table(nh(), nh())
def eac(a: Nat, c: Nat) -> Real:
    return sum(wt(a, b) * wt(c, d) * (eri(a, b, c, d) * (xc(a, b, c, d) + xc(a, b, d, c))) for b in range(a + 1) for d in range(c + 1)) if c <= a else 0
def upp(l: Real) -> Real:
    return enn + l * cnuc + sum(dt(a, b) * oh(l, a, b) for a in range(nh()) for b in range(nh())) + sum(2 * wt(a, c) * eac(a, c) for a in range(nh()) for c in range(a + 1))
assert -1.252821316 <= show((show(low(1)) - show(upp(0))) / 36) and show((show(upp(1)) - show(low(0))) / 17.5) < 2.630595966
```

The certificate's arrays, by value or by size: cx: 2 × 150 × 440; gu: 2 × 300 × 300; ff: 2 × 17 × 300; ww: 2 × 300 × 300; gap = [0.5049103195190683, 0.5511251044881722]; rho = [-1.96, -2.09]; co: 2 × 150 × 440; bk: 2 × 440; bc: 2 × 440 × 3; nt = [27, 30]; tk: 2 × 30; tj: 2 × 30; tc: 2 × 30; ty: 2 × 30 × 326; nn = [86668, 148666]; lo: 2 × 148666 × 3; hi: 2 × 148666 × 3; sid: 2 × 148666; kind: 2 × 148666; nx: 2 × 148666; nc = [3300, 5100]; il: 2 × 5100 × 3; ih: 2 × 5100 × 3; cu: 2 × 5100; ep: 2 × 3 × 163; mm: 2 × 5100 × 150; fe: 7 × 24; fc: 7 × 24; theta = 0.175; kap = 0.25; ce: 30; nx2 = 30; ne = 163; nb = 440; nm = 150; nf = 17; nh = 100; oe: 100; oc: 100 × 3; o0: 17 × 100.

The calls to `show` printed:

```text
[-222.2375055315843498660033 +/- 1.70e-8]
[-267.3390728360283645492768 +/- 2.77e-10]
[-1.252821314012333741129759 +/- 4.79e-10]
[-268.2479046561182904340193 +/- 3.55e-11]
[-222.2124752927652999445751 +/- 1.70e-8]
[2.630595963620170884937621 +/- 9.70e-10]
```

## Proof

Comments that start with `-->` or `/->` are Lean's own output: what is new in the first goal and its hypotheses before the next tactic, apart from very long entries. In them, … is a subterm that hasn't changed since that goal or hypothesis was last shown.

```lean
open MeasureTheory Finset Real Numerics
noncomputable section
open scoped SchwartzMap ContDiff
abbrev SS := 𝓢(Space, ℝ)
def dd (x y : Space) : ℝ := ‖x - y‖ ^ 2
lemma dd_eq (x y : Space) : dd x y = (x 0 - y 0)^2 + (x 1 - y 1)^2 + (x 2 - y 2)^2 := by
  simp [dd, EuclideanSpace.norm_sq_eq, Fin.sum_univ_three]
lemma dd_nn (x y) : 0 ≤ dd x y := sq_nonneg _
lemma dd_comm (x y) : dd x y = dd y x := by simp [dd, norm_sub_rev]
def pt (f : ℕ → ℝ) : Space := WithLp.toLp 2 fun k => f k
@[simp] lemma pt_ap (f) (k : Fin 3) : pt f k = f k := rfl
lemma s3 (f : ℕ → ℝ) : ∑ k ∈ range 3, f k = f 0 + f 1 + f 2 := by simp [sum_range_succ]
lemma dd_pt (f h) : dd (pt f) (pt h) = ∑ k ∈ range 3, (f k - h k)^2 := by rw [dd_eq, s3]; /-> ⊢ ((pt f).ofLp 0 - (pt h).ofLp 0) ^ 2 + ((pt f).ofLp 1 - (pt h).ofLp 1) ^ 2 + ((pt f).ofLp 2 - (pt h).ofLp 2) ^ 2 = (f 0 - h 0) ^ 2 + (f 1 - h 1) ^ 2 + (f 2 - h 2) ^ 2 -/ rfl
def ga (a : ℝ) (A x : Space) : ℝ := exp (-(a * dd x A))
lemma ga_pos (a A x) : 0 < ga a A x := exp_pos _
lemma ga_le {a} (h : 0 ≤ a) (A x) : ‖ga a A x‖ ≤ 1 := by
  rw [norm_of_nonneg (ga_pos _ _ _).le]; exact exp_le_one_iff.2 (neg_nonpos.2 (mul_nonneg h (dd_nn _ _)))
lemma ga_comm (a A x) : ga a A x = ga a x A := by simp only [ga, dd_comm]
@[fun_prop] lemma dd_c {X} [TopologicalSpace X] {f h : X → Space} (hf : Continuous f) (hh : Continuous h) : Continuous fun x => dd (f x) (h x) := by unfold dd; fun_prop
@[fun_prop] lemma ga_c {X} [TopologicalSpace X] (a) {f h : X → Space} (hf : Continuous f) (hh : Continuous h) : Continuous fun x => ga a (f x) (h x) := by unfold ga; fun_prop
@[fun_prop] lemma ga_c' (a A) : Continuous (ga a A) := by unfold ga; /-> ⊢ Continuous fun x => rexp (-(a * dd x A)) -/ fun_prop
def mid (a b : ℝ) (A B : Space) : Space := WithLp.toLp 2 fun k => (a * A k + b * B k) / (a + b)
lemma mid_pt (a b f h) : mid a b (pt f) (pt h) = pt fun k => (a * f k + b * h k) / (a + b) := rfl
lemma ga_mul {a b} (h : a + b ≠ 0) (A B x) : ga a A x * ga b B x = exp (-(a*b/(a+b) * dd A B)) * ga (a+b) (mid a b A B) x := by
  simp only [ga, ← exp_add, dd_eq, mid]; congr 1; field_simp; ring
lemma vol_eq {a} (h : 0 < a) : vol a = √(π/a)^3 := by
  rw [pow_succ, sq_sqrt (by positivity)]; rfl
lemma vol_pos {a} (h : 0 < a) : 0 < vol a := by rw [vol_eq h]; positivity
lemma vol_r {a} (h : 0 < a) : vol a = (π/a)^(3/2:ℝ) := by
  rw [vol_eq h, sqrt_eq_rpow, ← rpow_natCast, ← rpow_mul (by positivity)]; norm_num
lemma ga_int {a} (h : 0 < a) (A) : ∫ x, ga a A x = vol a := by
  have := GaussianFourier.integral_rexp_neg_mul_sq_norm (V := Space) h
  --> this : ∫ (v : Space), rexp (-a * ‖v‖ ^ 2) = (π / a) ^ (↑(Module.finrank ℝ Space) / 2)
  rw [← integral_sub_right_eq_self _ A] at this
  --> this : ∫ (x : Space), rexp (-a * ‖x - A‖ ^ 2) ∂volume = (π / a) ^ (↑(Module.finrank ℝ Space) / 2)
  simpa [vol_r h, ga, dd] using this
lemma ga_I {a} (h : 0 < a) (A) : Integrable (ga a A) :=
  .of_integral_ne_zero (by rw [ga_int h]; /-> ⊢ vol a ≠ 0 -/ exact (vol_pos h).ne')
lemma ga_ov {a b} (h : 0 < a + b) (A B) : ∫ x, ga a A x * ga b B x = ov a b (dd A B) := by
  simp only [ga_mul h.ne', integral_const_mul, ga_int h, ov]; /-> ⊢ rexp (-(a * b / (a + b) * dd A B)) * vol (a + b) = vol (a + b) * rexp (-(a * b / (a + b) * dd A B)) -/ ring
abbrev TG (f : Space → ℝ) := Function.HasTemperateGrowth f
@[fun_prop] lemma dd_T (A) : Function.HasTemperateGrowth (fun x => dd x A) := by
  exact (Function.hasTemperateGrowth_norm_sq Space).comp (f := fun x => x - A) (by fun_prop)
@[fun_prop] lemma co_T (k : Fin 3) : Function.HasTemperateGrowth (fun x : Space => x k) :=
  (EuclideanSpace.proj k : Space →L[ℝ] ℝ).hasTemperateGrowth
lemma ex_S {a} (h : 0 < a) (A) : ∃ f : SS, ∀ x, f x = ga a A x := by
  have T : Function.HasTemperateGrowth fun x => -(a * dd x A) := by fun_prop
  refine ⟨⟨ga a A, T.1.exp, fun k n => ?_⟩, fun _ => rfl⟩
  --> k n : ℕ  ⊢ ∃ C, ∀ (x : Space), ‖x‖ ^ k * ‖iteratedFDeriv ℝ n (ga a A) x‖ ≤ C
  obtain ⟨l, C, hC, H⟩ := T.norm_iteratedFDeriv_le_uniform n
  --> l : ℕ;  C : ℝ;  hC : 0 ≤ C
  --> H : ∀ N ≤ n, ∀ (x : Space), ‖iteratedFDeriv ℝ N (fun x => -(a * dd x A)) x‖ ≤ C * (1 + ‖x‖) ^ l
  obtain ⟨m, hm⟩ : ∃ m : ℝ, m = k + n * l := ⟨_, rfl⟩
  refine ⟨n.factorial * (C+1)^n * exp (m * ‖A‖ + m^2/(4*a)), fun x => ?_⟩
  --> x : Space
  --> ⊢ ‖x‖ ^ k * ‖iteratedFDeriv ℝ n (ga a A) x‖ ≤ ↑n.factorial * (C + 1) ^ n * rexp (m * ‖A‖ + m ^ 2 / (4 * a))
  have e1 : 1 + ‖x‖ ≤ exp ‖x‖ := by linarith [add_one_le_exp ‖x‖]
  have := norm_iteratedFDeriv_comp_le (n := n) contDiff_exp T.1 (by exact_mod_cast le_top) x (C := ga a A x) (D := (C+1) * exp ‖x‖^l)
    (fun i _ => by simp [norm_iteratedFDeriv_eq_norm_iteratedDeriv, iteratedDeriv_eq_iterate, iter_deriv_exp, ga])
    (fun i h1 h2 => (H i h2 x).trans (le_trans (by gcongr; linarith) (le_self_pow₀ (one_le_mul_of_one_le_of_one_le (by linarith) (one_le_pow₀ (one_le_exp (norm_nonneg _)))) (by omega))))
  --> this : ‖iteratedFDeriv ℝ n (rexp ∘ fun x => -(a * dd x A)) x‖ ≤ ↑n.factorial * ga a A x * ((C + 1) * rexp ‖x‖ ^ l) ^ n
  calc _ ≤ exp ‖x‖^k * (n.factorial * ga a A x * ((C+1) * exp ‖x‖^l)^n) := by gcongr; linarith; /-> ⊢ ‖iteratedFDeriv ℝ n (ga a A) x‖ ≤ ↑n.factorial * ga a A x * ((C + 1) * rexp ‖x‖ ^ l) ^ n -/ exact this
    _ = n.factorial * (C+1)^n * exp (m * ‖x‖ + -(a * dd x A)) := by
      simp only [hm, add_mul (k:ℝ), mul_assoc, exp_add, exp_nat_mul, ga, mul_pow]; /-> ⊢ rexp ‖x‖ ^ k * (↑n.factorial * (rexp (-(a * dd x A)) * ((C + 1) ^ n * (rexp ‖x‖ ^ l) ^ n))) = ↑n.factorial * ((C + 1) ^ n * (rexp ‖x‖ ^ k * ((rexp ‖x‖ ^ l) ^ n * rexp (-(a * dd x A))))) -/ ring
    _ ≤ _ := by
      gcongr _ * exp ?_
      --> ⊢ m * ‖x‖ + -(a * dd x A) ≤ m * ‖A‖ + m ^ 2 / (4 * a)
      have : m * ‖x-A‖ - a * dd x A ≤ m^2/(4*a) := by
        rw [le_div_iff₀ (by positivity), dd]; /-> ⊢ (m * ‖x - A‖ - a * ‖x - A‖ ^ 2) * (4 * a) ≤ m ^ 2 -/ nlinarith [sq_nonneg (m - 2*a*‖x-A‖)]
      nlinarith [norm_sub_norm_le x A, show 0 ≤ m by rw [hm]; /-> ⊢ 0 ≤ ↑k + ↑n * ↑l -/ positivity]
def gS (a : ℝ) (A : Space) : SS := if h : 0 < a then (ex_S h A).choose else 0
lemma gS_ap {a} (h : 0 < a) (A) : ⇑(gS a A) = ga a A := by
  rw [gS, dif_pos h]; /-> ⊢ ⇑⋯.choose = ga a A -/ exact funext (ex_S h A).choose_spec
lemma ga_T {a} (h : 0 ≤ a) (A) : TG (ga a A) := by
  rcases h.eq_or_lt with rfl | h
  --> h : 0 ≤ 0  ⊢ TG (ga 0 A)
  · unfold ga TG; /-> ⊢ Function.HasTemperateGrowth fun x => rexp (-(0 * dd x A)) -/ simp
  --> h : 0 < a
  · rw [← gS_ap h]; /-> ⊢ TG ⇑(gS a A) -/ exact SchwartzMap.hasTemperateGrowth _
def ee (k : Fin 3) : Space := EuclideanSpace.single k 1
def DD (k : Fin 3) : SS →L[ℝ] SS := LineDeriv.lineDerivOpCLM ℝ SS (ee k)
lemma DD_ap (k f x) : DD k f x = fderiv ℝ f x (ee k) := rfl
def mS (V : Space → ℝ) : SS →L[ℝ] SS := SchwartzMap.smulLeftCLM ℝ V
lemma mS_ap {V} (h : TG V) (f x) : mS V f x = V x * f x := SchwartzMap.smulLeftCLM_apply_apply h f x
lemma TI {V : Space → ℝ} (h : Function.HasTemperateGrowth V) (f : SS) : Integrable fun x => V x * f x :=
  (mS V f).integrable.congr (ae_of_all _ (mS_ap h f))
lemma SI (f h : SS) : Integrable fun x => f x * h x := TI f.hasTemperateGrowth h
lemma SI2 (f : SS) : Integrable fun x => f x ^ 2 := by simpa [sq] using SI f f
def ip : SS →ₗ[ℝ] SS →ₗ[ℝ] ℝ := LinearMap.mk₂ ℝ (fun f h => ∫ x, f x * h x)
  (fun a b c => by simp [add_mul, integral_add, SI]) (fun a b c => by simp [mul_assoc, integral_const_mul])
  (fun a b c => by simp [mul_add, integral_add, SI]) (fun a b c => by simp [mul_left_comm _ a, integral_const_mul])
lemma ip_ap (f h) : ip f h = ∫ x, f x * h x := rfl
lemma ip_c (f h) : ip f h = ip h f := by simp [ip_ap, mul_comm]
lemma ip_sq (f) : ip f f = ∫ x, f x ^ 2 := by simp [ip_ap, sq]
lemma ip_nn (f) : 0 ≤ ip f f := by rw [ip_sq]; positivity
lemma ip_D (k f h) : ip f (DD k h) = - ip (DD k f) h := SchwartzMap.integral_mul_lineDerivOp_right_eq_neg_left f h (ee k)
lemma DD_int (k f) : ∫ x, DD k f x = 0 := …  -- left out, as it's much like another proof
def PD (k : Fin 3) (f : Space → ℝ) (x : Space) (d : ℝ) := HasDerivAt (fun t : ℝ => f (x + t • ee k)) d 0
lemma PD.eq {k x d} {f : Space → ℝ} (h : PD k f x d) (hf : DifferentiableAt ℝ f x) : fderiv ℝ f x (ee k) = d :=
  HasDerivAt.unique (hf.hasFDerivAt.hasLineDerivAt (ee k)) h
lemma PD_S (k x) (f : SS) : PD k f x (DD k f x) := f.differentiableAt.hasFDerivAt.hasLineDerivAt (ee k)
lemma PD.mul {k x f h a b} (H : PD k f x a) (K : PD k h x b) : PD k (fun x => f x * h x) x (a * h x + f x * b) :=
  (HasDerivAt.mul H K).congr_deriv (by simp)
lemma PD_c (k x) (c : ℝ) : PD k (fun x => x k - c) x 1 := by
  simpa [PD, ee] using (hasDerivAt_id' (0:ℝ)).const_add (x k)
lemma PD_dd (k x A) : PD k (fun x => dd x A) x (2 * (x k - A k)) := by
  have : ∀ t : ℝ, dd (x + t • ee k) A = dd x A + t * (2 * (x k - A k) + t) := fun t => by
    --> t : ℝ  ⊢ dd (x + t • ee k) A = dd x A + t * (2 * (x.ofLp k - A.ofLp k) + t)
    fin_cases k <;> simp [dd_eq, ee] <;> ring
  simp only [PD, this]
  --> ⊢ HasDerivAt (fun t => dd x A + t * (2 * (x.ofLp k - A.ofLp k) + t)) (2 * (x.ofLp k - A.ofLp k)) 0
  exact (((hasDerivAt_id' (0:ℝ)).mul ((hasDerivAt_id' _).const_add _)).const_add _).congr_deriv (by simp)
lemma PD_ga (k x a A) : PD k (ga a A) x (-2 * a * ((x k - A k) * ga a A x)) :=
  (HasDerivAt.const_mul a (PD_dd k x A)).neg.exp.congr_deriv (by simp [ga]; /-> ⊢ rexp (-(a * dd x A)) * (a * (2 * (x.ofLp k - A.ofLp k))) = 2 * a * ((x.ofLp k - A.ofLp k) * rexp (-(a * dd x A))) -/ ring)
lemma DD_eq {k x d f} {F : SS} (e : ∀ x, F x = f x) (h : PD k f x d) : DD k F x = d := by
  obtain rfl : ⇑F = f := funext e
  exact h.eq F.differentiableAt
def HI {X} [MeasureSpace X] (f : X → ℝ) (v : ℝ) := Integrable f ∧ ∫ x, f x = v
section
variable {X} [MeasureSpace X] {f h : X → ℝ} {a b : ℝ}
lemma hI (H : Integrable f) : HI f (∫ x, f x) := ⟨H, rfl⟩
lemma HI.add (H : HI f a) (K : HI h b) : HI (fun x => f x + h x) (a + b) := ⟨H.1.add K.1, by rw [integral_add H.1 K.1, H.2, K.2]⟩
lemma HI.sub (H : HI f a) (K : HI h b) : HI (fun x => f x - h x) (a - b) := ⟨H.1.sub K.1, by rw [integral_sub H.1 K.1, H.2, K.2]⟩
lemma HI.mul (H : HI f a) (c) : HI (fun x => c * f x) (c * a) := ⟨H.1.const_mul c, by rw [integral_const_mul, H.2]⟩
lemma HI.sum {ι} (s : Finset ι) {f : ι → X → ℝ} {a : ι → ℝ} (H : ∀ i ∈ s, HI (f i) (a i)) : HI (fun x => ∑ i ∈ s, f i x) (∑ i ∈ s, a i) :=
  ⟨integrable_finsetSum _ fun i h => (H i h).1, by rw [integral_finsetSum _ fun i h => (H i h).1]; exact sum_congr rfl fun i h => (H i h).2⟩
lemma HI.cg (H : HI f a) (e : ∀ x, h x = f x) : HI h a := by rwa [funext e]
lemma HI.cv (H : HI f a) (e : b = a) : HI f b := e ▸ H
lemma HI.c (H : HI f a) (e : ∀ x, h x = f x) (e' : b = a) : HI h b := (H.cg e).cv e'
lemma HI.ale (H : HI f a) (K : HI h b) (e : ∀ᵐ x, f x ≤ h x) : a ≤ b := H.2 ▸ K.2 ▸ integral_mono_ae H.1 K.1 e
lemma HI.le (H : HI f a) (K : HI h b) (e : ∀ x, f x ≤ h x) : a ≤ b := H.ale K (ae_of_all _ e)
lemma HI.nn (H : HI f a) (e : ∀ x, 0 ≤ f x) : 0 ≤ a := H.2 ▸ integral_nonneg e
end
lemma ga_H {a} (h : 0 < a) (A) : HI (ga a A) (vol a) := ⟨ga_I h A, ga_int h A⟩
lemma ov_H {a b} (h : 0 < a + b) (A B) : HI (fun x => ga a A x * ga b B x) (ov a b (dd A B)) :=
  ((ga_H h _).mul _).c (ga_mul h.ne' A B) (mul_comm _ _)
lemma ip_H (f h : SS) : HI (fun x => f x * h x) (ip f h) := hI (SI f h)
lemma stein {s} (h : 0 < s) (P k) {F F' : Space → ℝ} (T : Function.HasTemperateGrowth F) (d : ∀ x, PD k F x (F' x)) :
    HI (fun x => (F' x - 2 * s * (x k - P k) * F x) * ga s P x) 0 := by
  refine HI.cg ⟨(DD k (mS F (gS s P))).integrable, DD_int _ _⟩ fun x => ?_
  --> x : Space  ⊢ (F' x - 2 * s * (x.ofLp k - P.ofLp k) * F x) * ga s P x = ((DD k) ((mS F) (gS s P))) x
  rw [DD_eq (by simp [mS_ap T, gS_ap h]) ((d x).mul (PD_ga k x s P))]; /-> ⊢ … = F' x * ga s P x + F x * (-2 * s * ((x.ofLp k - P.ofLp k) * ga s P x)) -/ ring
lemma mo2 {s} (h : 0 < s) (P A) : HI (fun x => dd x A * ga s P x) (vol s * (3/(2*s) + dd P A)) := by
  refine (((ga_H h P).mul (3/(2*s) + dd P A)).sub ((HI.sum univ fun k _ => stein h P k (by fun_prop) fun x => PD_c k x (2 * A k - P k)).mul (1/(2*s)))).c (fun x => ?_) (by simp [mul_comm])
  --> x : Space
  --> ⊢ dd x A * ga s P x = (3 / (2 * s) + dd P A) * ga s P x - 1 / (2 * s) * ∑ i, (1 - 2 * s * (x.ofLp i - P.ofLp i) * (x.ofLp i - (2 * A.ofLp i - P.ofLp i))) * ga s P x
  simp only [Fin.sum_univ_three, dd_eq]; field_simp; ring
lemma mo4 {s} (h : 0 < s) (P A B) : HI (fun x => dd x A * dd x B * ga s P x) (vol s * ((3/(2*s) + dd P A) * (3/(2*s) + dd P B) + (3/(2*s^2) + 2/s * ∑ k, (P k - A k) * (P k - B k)))) := by
  refine ((((mo2 h P B).mul (3/(2*s) + dd P A)).sub ((HI.sum univ fun k _ => (stein h P k (by fun_prop) fun x => (PD_c k x (2 * A k - P k)).mul (PD_dd k x B)).add ((stein h P k (by fun_prop) fun x => PD_c k x (2 * A k + B k - 2 * P k)).mul (1/s))).mul (1/(2*s)))).add ((ga_H h P).mul (3/(2*s^2) + 2/s * ∑ k, (P k - A k) * (P k - B k)))).c (fun x => ?_) (by simp; /-> ⊢ vol s * (… + (3 / (2 * s ^ 2) + 2 / s * ∑ x, (P.ofLp x - A.ofLp x) * (P.ofLp x - B.ofLp x))) = (3 / (2 * s) + dd P A) * (vol s * (3 / (2 * s) + dd P B)) + (3 / (2 * s ^ 2) + 2 / s * ∑ x, (P.ofLp x - A.ofLp x) * (P.ofLp x - B.ofLp x)) * vol s -/ ring)
  --> x : Space
  --> ⊢ dd x A * dd x B * ga s P x = (3 / (2 * s) + dd P A) * (dd x B * ga s P x) - 1 / (2 * s) * ∑ i, ((1 * dd x B + (x.ofLp i - (2 * A.ofLp i - P.ofLp i)) * (2 * (x.ofLp i - B.ofLp i)) - 2 * s * (x.ofLp i - P.ofLp i) * ((x.ofLp i - (2 * A.ofLp i - P.ofLp i)) * dd x B)) * ga s P x + 1 / s * ((1 - 2 * s * (x.ofLp i - P.ofLp i) * (x.ofLp i - (2 * A.ofLp i + B.ofLp i - 2 * P.ofLp i))) * ga s P x)) + … * ga s P x
  simp only [Fin.sum_univ_three, dd_eq]; field_simp; ring
def Ho (t : ℝ) (V : Space → ℝ) : SS →L[ℝ] SS := mS V - t • ∑ k, (DD k).comp (DD k)
def KK (f : SS) := ∑ k, ip (DD k f) (DD k f)
lemma Ho_ip (t) {V} (T : TG V) (f h) : ip f (Ho t V h) = t * ∑ k, ip (DD k f) (DD k h) + ∫ x, V x * (f x * h x) := by
  simp [Ho, ip_D _ f]; /-> ⊢ (ip f) ((mS V) h) + t * ∑ x, (ip ((DD x) f)) ((DD x) h) = … -/ simp [ip_ap f, mS_ap T, mul_left_comm, add_comm]
lemma Ho_c (t) {V} (T : TG V) (f h) : ip f (Ho t V h) = ip h (Ho t V f) := by
  simp only [Ho_ip t T, ip_c (DD _ f), mul_comm (f _)]
lemma Ho_g (t) {V a} (T : TG V) (h : 0 < a) (A x) : Ho t V (gS a A) x = (t * (6*a - 4*a^2 * dd x A) + V x) * ga a A x := by
  have e1 := fun k x => DD_eq (congrFun (gS_ap h A)) (PD_ga k x a A)
  --> e1 : ∀ (k : Fin 3) (x : Space), ((DD k) (gS a A)) x = -2 * a * ((x.ofLp k - A.ofLp k) * ga a A x)
  have e2 := fun k => DD_eq (e1 k) (HasDerivAt.const_mul (-2*a) ((PD_c k x (A k)).mul (PD_ga k x a A)))
  --> e2 : ∀ (k : Fin 3), ((DD k) ((DD k) (gS a A))) x = -2 * a * (1 * ga a A x + (x.ofLp k - A.ofLp k) * (-2 * a * ((x.ofLp k - A.ofLp k) * ga a A x)))
  simp [Ho, Fin.sum_univ_three, e2, mS_ap T, gS_ap h, dd_eq]; ring
lemma lt_H {s} (h : 0 < s) (t a : ℝ) (P A) : HI (fun x => t * (6*a - 4*a^2 * dd x A) * ga s P x) (vol s * (t * (6*a - 4*a^2 * (3/(2*s) + dd P A)))) :=
  (((ga_H h P).mul (t*6*a)).sub ((mo2 h P A).mul (t*4*a^2))).c (fun x => by ring) (by ring)
lemma bil {M} [AddCommGroup M] [Module ℝ M] (B : M →ₗ[ℝ] M →ₗ[ℝ] ℝ) (s t : Finset ℕ) (x y : ℕ → ℝ) (f h : ℕ → M) {m : ℕ → ℕ → ℝ} (e : ∀ a ∈ s, ∀ b ∈ t, B (f a) (h b) = m a b) :
    B (∑ a ∈ s, x a • f a) (∑ b ∈ t, y b • h b) = ∑ a ∈ s, x a * ∑ b ∈ t, y b * m a b := by
  rw [LinearMap.map_sum₂]
  --> ⊢ ∑ i ∈ s, (B (x i • f i)) (∑ b ∈ t, y b • h b) = ∑ a ∈ s, x a * ∑ b ∈ t, y b * m a b
  refine sum_congr rfl fun a ha => ?_
  --> a : ℕ;  ha : a ∈ s  ⊢ (B (x a • f a)) (∑ b ∈ t, y b • h b) = x a * ∑ b ∈ t, y b * m a b
  rw [LinearMap.map_smul₂, map_sum]; congr 1
  --> ⊢ ∑ x ∈ t, (B (f a)) (y x • h x) = ∑ b ∈ t, y b * m a b
  exact sum_congr rfl fun b hb => by simp [e a ha b hb]
lemma tri (n) (f : ℕ → ℕ → ℝ) : ∑ a ∈ range n, ∑ b ∈ range n, f a b = ∑ a ∈ range n, ∑ b ∈ range (a+1), wt a b * (f a b + f b a) := by
  induction n with
  | zero => simp
  | succ n ih =>
    conv_rhs => rw [sum_range_succ, ← ih, sum_range_succ]
    rw [sum_congr rfl (f := fun b => wt n b * _) (g := fun b => f n b + f b n) fun b hb => by simp [wt, (mem_range.1 hb).ne']]
    simp [sum_range_succ, sum_add_distrib, wt]; ring
lemma SS_sum {ι} (s : Finset ι) (f : ι → SS) (x) : (∑ i ∈ s, f i) x = ∑ i ∈ s, f i x := by simp
end
noncomputable section
open scoped SchwartzMap ContDiff FourierTransform RealInnerProductSpace
def XX : Submodule ℝ (Space → ℝ) where
  carrier := {f | Integrable f volume ∧ MemLp f 2 volume}
  add_mem' a b := ⟨a.1.add b.1, a.2.add b.2⟩
  zero_mem' := ⟨integrable_zero _ _ _, MemLp.zero⟩
  smul_mem' c _ a := ⟨a.1.smul c, a.2.const_smul c⟩
def toX : SS →ₗ[ℝ] XX where
  toFun f := ⟨f, f.integrable, f.memLp 2⟩
  map_add' _ _ := rfl
  map_smul' _ _ := rfl
@[simp] lemma toX_ap (f : SS) : (toX f).1 = f := rfl
lemma XI (f h : XX) : Integrable fun x => f.1 x * h.1 x := f.2.2.integrable_mul h.2.2
def ix : XX →ₗ[ℝ] XX →ₗ[ℝ] ℝ := LinearMap.mk₂ ℝ (fun f h => ∫ x, f.1 x * h.1 x)
  (fun a b c => by simp [add_mul, integral_add, XI]) (fun a b c => by simp [mul_assoc, integral_const_mul])
  (fun a b c => by simp [mul_add, integral_add, XI]) (fun a b c => by simp [mul_left_comm _ a, integral_const_mul])
lemma ix_ap (f h) : ix f h = ∫ x, f.1 x * h.1 x := rfl
lemma ix_S (f h) : ix (toX f) (toX h) = ip f h := rfl
lemma XI2 (a) (f h : XX) : Integrable (fun z : Space × Space => f.1 z.1 * h.1 z.2 * ga |a| z.1 z.2) :=
  (f.2.1.mul_prod h.2.1).mul_bdd (Continuous.aestronglyMeasurable (by fun_prop)) (ae_of_all _ fun _ => ga_le (abs_nonneg _) _ _)
def Wb (a : ℝ) : XX →ₗ[ℝ] XX →ₗ[ℝ] ℝ := LinearMap.mk₂ ℝ (fun f h => ∫ z : Space × Space, f.1 z.1 * h.1 z.2 * ga |a| z.1 z.2)
  (fun a b c => by simp [add_mul, integral_add, XI2]) (fun a b c => by simp [mul_assoc, integral_const_mul])
  (fun a b c => by simp [mul_add, add_mul, integral_add, XI2]) (fun a b c => by simp [mul_assoc, mul_left_comm _ a, integral_const_mul])
lemma Wb_c (a f h) : Wb a f h = Wb a h f := by
  refine (integral_prod_swap _).symm.trans (integral_congr_ae (ae_of_all _ fun z => ?_))
  --> z : Space × Space
  --> ⊢ (fun z => ↑f z.swap.1 * ↑h z.swap.2 * ga |a| z.swap.1 z.swap.2) z = (fun z => ↑h z.1 * ↑f z.2 * ga |a| z.1 z.2) z
  simp [mul_comm, ga_comm _ z.1]
lemma Wb_H {a} (ha : 0 ≤ a) (f h : XX) : HI (fun x => f.1 x * ∫ y, ga a x y * h.1 y) (Wb a f h) := by
  refine HI.cg ⟨(XI2 a f h).integral_prod_left, (integral_prod _ (XI2 a f h)).symm⟩ fun x => ?_
  --> x : Space
  --> ⊢ ↑f x * ∫ (y : Space), ga a x y * ↑h y = ∫ (y : Space), ↑f (x, y).1 * ↑h (x, y).2 * ga |a| (x, y).1 (x, y).2
  rw [← integral_const_mul, abs_of_nonneg ha]; congr 1; ext y; /-> y : Space  ⊢ ↑f x * (ga a x y * ↑h y) = ↑f (x, y).1 * ↑h (x, y).2 * ga a (x, y).1 (x, y).2 -/ ring
lemma Wb_g {a b} (ha : 0 ≤ a) (hb : 0 < b) (f B) : Wb a f (toX (gS b B)) = vol (a+b) * ∫ x, f.1 x * ga (a*b/(a+b)) B x := by
  rw [← (Wb_H ha _ _).2, ← integral_const_mul]; congr 1; ext x
  --> x : Space
  --> ⊢ (fun x => ↑f x * ∫ (y : Space), ga a x y * ↑(toX (gS b B)) y) x = vol (a + b) * (↑f x * ga (a * b / (a + b)) B x)
  beta_reduce; rw [toX_ap, gS_ap hb, ga_ov (by positivity), ov, ga]; /-> ⊢ ↑f x * (vol (a + b) * rexp (-(a * b / (a + b) * dd x B))) = vol (a + b) * (↑f x * rexp (-(a * b / (a + b) * dd x B))) -/ ring
def FT (f : Space → ℝ) : Space → ℂ := 𝓕 (fun x => (f x : ℂ))
lemma FT_eq (f ξ) : FT f ξ = ∫ x, Complex.exp (↑(-2 * π * ⟪x, ξ⟫) * Complex.I) * f x := Real.fourier_eq' _ _
lemma FT_c (f : XX) : Continuous (FT f.1) :=
  VectorFourier.fourierIntegral_continuous continuous_fourierChar continuous_inner f.2.1.ofReal
def cS' (f : SS) : 𝓢(Space, ℂ) := SchwartzMap.postcompCLM Complex.ofRealCLM f
lemma FT_S (f : SS) : FT f = ⇑(𝓕 (cS' f) : 𝓢(Space, ℂ)) := rfl
lemma XC (f : XX) : MemLp (fun x => (f.1 x : ℂ)) 2 := f.2.2.ofReal
lemma FT_L (f : XX) : ⇑(𝓕 (XC f).toLp : Lp ℂ 2 volume) =ᵐ[volume] FT f.1 := by
  refine ae_eq_of_integral_contDiff_smul_eq ((Lp.memLp _).locallyIntegrable (by norm_num)) (FT_c f).locallyIntegrable fun u h1 h2 => ?_
  --> u : Space → ℝ;  h1 : ContDiff ℝ ∞ u;  h2 : HasCompactSupport u
  --> ⊢ ∫ (x : Space), u x • ↑↑(𝓕 (MemLp.toLp (fun x => ↑(↑f x)) ⋯)) x = ∫ (x : Space), u x • FT (↑f) x
  let U := cS' (h2.toSchwartzMap h1)
  have := congrArg (fun T : 𝓢'(Space, ℂ) => T U) (Lp.fourier_toTemperedDistribution_eq (XC f).toLp)
  --> this : (𝓕 (Lp.toTemperedDistribution (MemLp.toLp (fun x => ↑(↑f x)) ⋯))) U = (Lp.toTemperedDistribution (𝓕 (MemLp.toLp (fun x => ↑(↑f x)) ⋯))) U
  simp only [TemperedDistribution.fourier_apply, Lp.toTemperedDistribution_apply] at this
  --> this : ∫ (x : Space), (𝓕 U) x • ↑↑(MemLp.toLp (fun x => ↑(↑f x)) ⋯) x = ∫ (x : Space), U x • ↑↑… x
  simp only [Complex.real_smul]
  --> ⊢ ∫ (x : Space), ↑(u x) * ↑↑(𝓕 (MemLp.toLp (fun x => ↑(↑f x)) ⋯)) x = ∫ (x : Space), ↑(u x) * FT (↑f) x
  refine this.symm.trans ?_
  --> ⊢ ∫ (x : Space), (𝓕 U) x • ↑↑(MemLp.toLp (fun x => ↑(↑f x)) ⋯) x = ∫ (x : Space), ↑(u x) * FT (↑f) x
  have e := VectorFourier.integral_fourierIntegral_smul_eq_flip (L := innerₗ Space) (μ := volume) (ν := volume) (f := U) (g := fun x => (f.1 x : ℂ)) continuous_fourierChar continuous_inner U.integrable f.2.1.ofReal
  --> e : ∫ (ξ : Space), VectorFourier.fourierIntegral 𝐞 volume (innerₗ Space) (⇑U) ξ • ↑(↑f ξ) = ∫ (x : Space), U x • VectorFourier.fourierIntegral 𝐞 volume (innerₗ Space).flip (fun x => ↑(↑f x)) x
  rw [flip_innerₗ] at e
  --> e : … = ∫ (x : Space), U x • VectorFourier.fourierIntegral 𝐞 volume (innerₗ Space) (fun x => ↑(↑f x)) x
  refine Eq.trans (integral_congr_ae ?_) e
  --> ⊢ (fun x => …) =ᵐ[volume] fun a => VectorFourier.fourierIntegral 𝐞 volume (innerₗ Space) (⇑U) a • ↑(↑f a)
  filter_upwards [(XC f).coeFn_toLp] with x hx
  --> x : Space;  hx : ↑↑(MemLp.toLp (fun x => ↑(↑f x)) ⋯) x = ↑(↑f x)
  --> ⊢ … = VectorFourier.fourierIntegral 𝐞 volume (innerₗ Space) (⇑U) x • ↑(↑f x)
  rw [hx]; /-> ⊢ (𝓕 U) x • ↑(↑f x) = VectorFourier.fourierIntegral 𝐞 volume (innerₗ Space) (⇑U) x • ↑(↑f x) -/ rfl
lemma planch (f h : XX) : HI (fun x => ⟪FT f.1 x, FT h.1 x⟫) (ix f h) := by
  have e : (fun x => ⟪(𝓕 (XC f).toLp : Lp ℂ 2 volume) x, (𝓕 (XC h).toLp : Lp ℂ 2 volume) x⟫) =ᵐ[volume] fun x => ⟪FT f.1 x, FT h.1 x⟫ := by
    filter_upwards [FT_L f, FT_L h] with x a b; /-> x : Space;  a : ↑↑(𝓕 (MemLp.toLp (fun x => ↑(↑f x)) ⋯)) x = FT (↑f) x;  b : ↑↑(𝓕 (MemLp.toLp (fun x => ↑(↑h x)) ⋯)) x = FT (↑h) x  ⊢ … = ⟪FT (↑f) x, FT (↑h) x⟫ -/ rw [a, b]
  refine ⟨(L2.integrable_inner _ _).congr e, ?_⟩
  --> ⊢ ∫ (x : Space), (fun x => ⟪FT (↑f) x, FT (↑h) x⟫) x = (ix f) h
  rw [← integral_congr_ae e, ← L2.inner_def]
  --> ⊢ ⟪𝓕 (MemLp.toLp (fun x => ↑(↑f x)) ⋯), 𝓕 (MemLp.toLp (fun x => ↑(↑h x)) ⋯)⟫ = (ix f) h
  trans ⟪(XC f).toLp, (XC h).toLp⟫
  --> ⊢ … = ⟪MemLp.toLp (fun x => ↑(↑f x)) ⋯, MemLp.toLp (fun x => ↑(↑h x)) ⋯⟫
  · simp only [real_inner_eq_norm_add_mul_self_sub_norm_mul_self_sub_norm_mul_self_div_two, ← FourierTransform.fourier_add, Lp.norm_fourier_eq]
  --> ⊢ ⟪MemLp.toLp (fun x => ↑(↑f x)) ⋯, MemLp.toLp (fun x => ↑(↑h x)) ⋯⟫ = (ix f) h
  rw [L2.inner_def]; apply integral_congr_ae
  --> ⊢ (fun a => ⟪↑↑(MemLp.toLp (fun x => ↑(↑f x)) ⋯) a, ↑↑(MemLp.toLp (fun x => ↑(↑h x)) ⋯) a⟫) =ᵐ[volume] fun a => ↑f a * ↑h a
  filter_upwards [(XC f).coeFn_toLp, (XC h).coeFn_toLp] with x a b
  --> x : Space;  a : ↑↑(MemLp.toLp (fun x => ↑(↑f x)) ⋯) x = ↑(↑f x)
  --> b : ↑↑(MemLp.toLp (fun x => ↑(↑h x)) ⋯) x = ↑(↑h x)
  --> ⊢ ⟪↑↑(MemLp.toLp (fun x => ↑(↑f x)) ⋯) x, ↑↑(MemLp.toLp (fun x => ↑(↑h x)) ⋯) x⟫ = ↑f x * ↑h x
  simp [a, b, mul_comm]
lemma FT_D (k f ξ) : ‖FT (DD k f) ξ‖^2 = 4 * π^2 * ξ k^2 * ‖FT f ξ‖^2 := by
  have e : cS' (DD k f) = LineDeriv.lineDerivOp (ee k) (cS' f) := by
    ext x
    --> x : Space  ⊢ (cS' ((DD k) f)) x = (LineDeriv.lineDerivOp (ee k) (cS' f)) x
    exact (congrArg (· (ee k)) (Complex.ofRealCLM.hasFDerivAt.comp x f.differentiableAt.hasFDerivAt).fderiv).symm
  have T : (inner ℝ · (ee k) : Space → ℝ).HasTemperateGrowth := by fun_prop
  rw [FT_S, e, SchwartzMap.fourier_lineDerivOp_eq, FT_S, SchwartzMap.smul_apply, SchwartzMap.smulLeftCLM_apply_apply T]
  --> ⊢ ‖(2 * ↑π * Complex.I) • ⟪ξ, ee k⟫ • (𝓕 (cS' f)) ξ‖ ^ 2 = 4 * π ^ 2 * ξ.ofLp k ^ 2 * ‖(𝓕 (cS' f)) ξ‖ ^ 2
  simp [ee, EuclideanSpace.inner_single_right, mul_pow]; /-> ⊢ 2 ^ 2 * π ^ 2 * (ξ.ofLp k ^ 2 * ‖(𝓕 (cS' f)) ξ‖ ^ 2) = 4 * π ^ 2 * ξ.ofLp k ^ 2 * ‖(𝓕 (cS' f)) ξ‖ ^ 2 -/ ring
lemma FT_g {a} (h : 0 < a) (ξ) : FT (ga a 0) ξ = (vol a * ga (π^2/a) 0 ξ : ℝ) := by
  have := fourier_gaussian_innerProductSpace (V := Space) (b := a) (by simpa) ξ
  --> this : 𝓕 (fun v => Complex.exp (-↑a * ↑‖v‖ ^ 2)) ξ = (↑π / ↑a) ^ (↑(Module.finrank ℝ Space) / 2) * Complex.exp (-↑π ^ 2 * ↑‖ξ‖ ^ 2 / ↑a)
  rw [vol_r h, Complex.ofReal_mul, Complex.ofReal_cpow (by positivity)]
  --> ⊢ FT (ga a 0) ξ = ↑(π / a) ^ ↑(3 / 2) * ↑(ga (π ^ 2 / a) 0 ξ)
  simp [FT, ga, dd] at this ⊢
  --> this : 𝓕 (fun v => Complex.exp (-(↑a * ↑‖v‖ ^ 2))) ξ = (↑π / ↑a) ^ (3 / 2) * Complex.exp (-(↑π ^ 2 * ↑‖ξ‖ ^ 2) / ↑a)
  --> ⊢ 𝓕 (fun x => Complex.exp (-(↑a * ↑‖x‖ ^ 2))) ξ = (↑π / ↑a) ^ (3 / 2) * Complex.exp (-(↑π ^ 2 / ↑a * ↑‖ξ‖ ^ 2))
  rw [this]; congr 2; /-> ⊢ -(↑π ^ 2 * ↑‖ξ‖ ^ 2) / ↑a = -(↑π ^ 2 / ↑a * ↑‖ξ‖ ^ 2) -/ ring
lemma heat {a} (h : 0 < a) (f : XX) : HI (fun ξ => ga (π^2/a) 0 ξ * ‖FT f.1 ξ‖^2) (Wb a f f / vol a) := by
  have hb : 0 < π^2/a := by positivity
  let E : Space → Space → ℂ := fun x ξ => Complex.exp (↑(-2 * π * ⟪x, ξ⟫) * Complex.I)
  let F : Space × (Space × Space) → ℂ := fun z => ((ga (π^2/a) 0 z.1 * (f.1 z.2.1 * f.1 z.2.2) : ℝ) : ℂ) * E z.1 (z.2.1 - z.2.2)
  have I : Integrable F (volume.prod (volume.prod volume)) := ((ga_I hb 0).mul_prod (f.2.1.mul_prod f.2.1)).ofReal.mul_bdd (c := 1) (Continuous.aestronglyMeasurable (by fun_prop)) (ae_of_all _ fun z => (Complex.norm_exp_ofReal_mul_I _).le)
  have e1 : ∀ ξ, ∫ z, F (ξ, z) ∂(volume.prod volume) = (ga (π^2/a) 0 ξ * ‖FT f.1 ξ‖^2 : ℝ) := fun ξ => by
    --> ξ : Space
    --> ⊢ ∫ (z : Space × Space), F (ξ, z) ∂volume.prod volume = ↑(ga (π ^ 2 / a) 0 ξ * ‖FT (↑f) ξ‖ ^ 2)
    rw [Complex.ofReal_mul, Complex.ofReal_pow, ← Complex.mul_conj', FT_eq, ← integral_conj, ← integral_prod_mul, ← integral_const_mul]
    --> ⊢ … = ∫ (a_1 : Space × Space), ↑(ga (π ^ 2 / a) 0 ξ) * (Complex.exp (↑(-2 * π * ⟪a_1.1, ξ⟫) * Complex.I) * ↑(↑f a_1.1) * (starRingEnd ℂ) (Complex.exp (↑(-2 * π * ⟪a_1.2, ξ⟫) * Complex.I) * ↑(↑f a_1.2))) ∂volume.prod volume
    congr 1; ext z
    --> z : Space × Space
    --> ⊢ F (ξ, z) = ↑(ga (π ^ 2 / a) 0 ξ) * (Complex.exp (↑(-2 * π * ⟪z.1, ξ⟫) * Complex.I) * ↑(↑f z.1) * (starRingEnd ℂ) (Complex.exp (↑(-2 * π * ⟪z.2, ξ⟫) * Complex.I) * ↑(↑f z.2)))
    simp only [F, E, map_mul, ← Complex.exp_conj, Complex.conj_ofReal, Complex.conj_I]
    --> ⊢ ↑(ga (π ^ 2 / a) 0 ξ * (↑f z.1 * ↑f z.2)) * Complex.exp (↑(-2 * π * ⟪ξ, z.1 - z.2⟫) * Complex.I) = ↑(ga (π ^ 2 / a) 0 ξ) * (… * (Complex.exp (↑(-2 * π * ⟪z.2, ξ⟫) * -Complex.I) * ↑(↑f z.2)))
    rw [mul_mul_mul_comm, ← Complex.exp_add, real_inner_comm, inner_sub_left]; push_cast; /-> ⊢ ↑(ga (π ^ 2 / a) 0 ξ) * (↑(↑f z.1) * ↑(↑f z.2)) * Complex.exp (-2 * ↑π * (↑⟪z.1, ξ⟫ - ↑⟪z.2, ξ⟫) * Complex.I) = ↑(ga (π ^ 2 / a) 0 ξ) * (Complex.exp (-2 * ↑π * ↑⟪z.1, ξ⟫ * Complex.I + -2 * ↑π * ↑⟪z.2, ξ⟫ * -Complex.I) * (↑(↑f z.1) * ↑(↑f z.2))) -/ ring_nf
  have v : vol (π^2/a) = (vol a)⁻¹ := by
    rw [vol_eq h, vol_eq hb, ← inv_pow, ← sqrt_inv]; congr 2; /-> ⊢ π / (π ^ 2 / a) = (π / a)⁻¹ -/ field_simp
  have e2 : ∀ z, ∫ ξ, F (ξ, z) = (f.1 z.1 * f.1 z.2 * ga |a| z.1 z.2 / vol a : ℝ) := fun z => by
    --> z : Space × Space  ⊢ ∫ (ξ : Space), F (ξ, z) = ↑(↑f z.1 * ↑f z.2 * ga |a| z.1 z.2 / vol a)
    trans f.1 z.1 * f.1 z.2 * FT (ga (π^2/a) 0) (z.1 - z.2)
    --> ⊢ ∫ (ξ : Space), F (ξ, z) = ↑(↑f z.1) * ↑(↑f z.2) * FT (ga (π ^ 2 / a) 0) (z.1 - z.2)
    · rw [FT_eq, ← integral_const_mul]; congr 1; ext ξ; simp only [F, E]; push_cast; /-> ξ : Space  ⊢ ↑(ga (π ^ 2 / a) 0 ξ) * (↑(↑f z.1) * ↑(↑f z.2)) * Complex.exp (-2 * ↑π * ↑⟪ξ, z.1 - z.2⟫ * Complex.I) = ↑(↑f z.1) * ↑(↑f z.2) * (Complex.exp (-2 * ↑π * ↑⟪ξ, z.1 - z.2⟫ * Complex.I) * ↑(ga (π ^ 2 / a) 0 ξ)) -/ ring
    --> ⊢ ↑(↑f z.1) * ↑(↑f z.2) * FT (ga (π ^ 2 / a) 0) (z.1 - z.2) = ↑(↑f z.1 * ↑f z.2 * ga |a| z.1 z.2 / vol a)
    rw [FT_g hb, v, abs_of_pos h, show π^2/(π^2/a) = a by field_simp]
    --> ⊢ ↑(↑f z.1) * ↑(↑f z.2) * ↑((vol a)⁻¹ * ga a 0 (z.1 - z.2)) = ↑(↑f z.1 * ↑f z.2 * ga a z.1 z.2 / vol a)
    simp [ga, dd, norm_sub_rev z.1]; /-> ⊢ ↑(↑f z.1) * ↑(↑f z.2) * ((↑(vol a))⁻¹ * Complex.exp (-(↑a * ↑‖z.2 - z.1‖ ^ 2))) = ↑(↑f z.1) * ↑(↑f z.2) * Complex.exp (-(↑a * ↑‖z.2 - z.1‖ ^ 2)) / ↑(vol a) -/ ring
  constructor
  --> ⊢ Integrable (fun ξ => ga (π ^ 2 / a) 0 ξ * ‖FT (↑f) ξ‖ ^ 2) volume
  · have := I.integral_prod_left.re
    --> this : Integrable (fun x => RCLike.re (∫ (y : Space × Space), F (x, y) ∂volume.prod volume)) volume
    simp only [e1] at this; /-> this : Integrable (fun x => RCLike.re ↑(ga (π ^ 2 / a) 0 x * ‖FT (↑f) x‖ ^ 2)) volume -/ exact this
  --> ⊢ ∫ (x : Space), (fun ξ => ga (π ^ 2 / a) 0 ξ * ‖FT (↑f) ξ‖ ^ 2) x = ((Wb a) f) f / vol a
  · have := (integral_prod _ I).symm.trans (integral_prod_symm _ I)
    --> this : ∫ (x : Space), ∫ (y : Space × Space), F (x, y) ∂volume.prod volume = ∫ (y : Space × Space), ∫ (x : Space), F (x, y) ∂volume.prod volume
    simp only [e1, e2, integral_complex_ofReal, Complex.ofReal_inj, integral_div] at this
    --> this : ∫ (x : Space), ga (π ^ 2 / a) 0 x * ‖FT (↑f) x‖ ^ 2 = (∫ (a_1 : Space × Space), ↑f a_1.1 * ↑f a_1.2 * ga |a| a_1.1 a_1.2 ∂volume.prod volume) / vol a
    exact this
def GG : XX →ₗ[ℝ] XX →ₗ[ℝ] ℝ := fc 6 0 • ix + ∑ t ∈ range 15, hw t • Wb (ha t)
lemma GG_ap (f h) : GG f h = fc 6 0 * ix f h + ∑ t ∈ range 15, hw t * Wb (ha t) f h := by simp [GG]
lemma GG_c (f h) : GG f h = GG h f := by simp only [GG_ap, Wb_c _ f, ix_ap, mul_comm (f.1 _)]
lemma green (h0 : fx 6 0 = 0) (h1 : ∀ t ∈ range 15, 0 < ha t) (h2 : 0 < tau - theta) (h3 : 0 < kap) (H : ∀ r, 0 ≤ r → grn r ≤ fit 6 r) (f : XX) (u : SS) :
    2 * ix f (toX u) ≤ GG f f + ((tau - theta) * KK u + kap * ip u u) := by
  refine ((planch f (toX u)).mul 2).le (((((planch f f).mul (fc 6 0)).add (HI.sum _ fun t ht => (heat (h1 t ht) f).mul (fc 6 (t+1)))).cv ?_).add (((HI.sum univ fun k _ => planch (toX (DD k u)) (toX (DD k u))).mul _).add ((planch (toX u) (toX u)).mul _))) fun ξ => ?_
  --> ⊢ (GG f) f = fc 6 0 * (ix f) f + ∑ i ∈ range 15, fc 6 (i + 1) * (((Wb (ha i)) f) f / vol (ha i))
  · rw [GG_ap]; congr 1; /-> ⊢ ∑ t ∈ range 15, hw t * ((Wb (ha t)) f) f = ∑ i ∈ range 15, fc 6 (i + 1) * (((Wb (ha i)) f) f / vol (ha i)) -/ exact sum_congr rfl fun t _ => by rw [hw]; /-> t : ℕ;  x✝ : t ∈ range 15  ⊢ fc 6 (t + 1) / vol (ha t) * ((Wb (ha t)) f) f = fc 6 (t + 1) * (((Wb (ha t)) f) f / vol (ha t)) -/ ring
  --> ξ : Space
  --> ⊢ 2 * ⟪FT (↑f) ξ, FT (↑(toX u)) ξ⟫ ≤ fc 6 0 * ⟪FT (↑f) ξ, FT (↑f) ξ⟫ + ∑ i ∈ range 15, fc 6 (i + 1) * (ga (π ^ 2 / ha i) 0 ξ * ‖FT (↑f) ξ‖ ^ 2) + ((tau - theta) * ∑ i, ⟪FT (↑(toX ((DD i) u))) ξ, FT (↑(toX ((DD i) u))) ξ⟫ + kap * ⟪FT (↑(toX u)) ξ, FT (↑(toX u)) ξ⟫)
  simp only [real_inner_self_eq_norm_sq, toX_ap, FT_D]
  --> ⊢ 2 * ⟪FT (↑f) ξ, FT (⇑u) ξ⟫ ≤ fc 6 0 * ‖FT (↑f) ξ‖ ^ 2 + … + ((tau - theta) * ∑ i, 4 * π ^ 2 * ξ.ofLp i ^ 2 * ‖FT (⇑u) ξ‖ ^ 2 + kap * ‖FT (⇑u) ξ‖ ^ 2)
  have e : fit 6 (π * ‖ξ‖) = fc 6 0 + ∑ t ∈ range 15, fc 6 (t+1) * ga (π^2/ha t) 0 ξ := by
    rw [fit, show fl 6 = 15+1 from rfl, sum_range_succ', add_comm]; congr 1; /-> ⊢ fc 6 0 * rexp (-(fx 6 0 * (π * ‖ξ‖) ^ 2)) = fc 6 0 -/ simp [h0]
    --> ⊢ ∑ k ∈ range 15, fc 6 (k + 1) * rexp (-(fx 6 (k + 1) * (π * ‖ξ‖) ^ 2)) = …
    refine sum_congr rfl fun t _ => ?_
    --> t : ℕ;  x✝ : t ∈ range 15
    --> ⊢ fc 6 (t + 1) * rexp (-(fx 6 (t + 1) * (π * ‖ξ‖) ^ 2)) = fc 6 (t + 1) * ga (π ^ 2 / ha t) 0 ξ
    simp only [ga, ha, dd, sub_zero, one_div, div_inv_eq_mul]; /-> ⊢ … = fc 6 (t + 1) * rexp (-(π ^ 2 * fx 6 (t + 1) * ‖ξ‖ ^ 2)) -/ ring_nf
  have a := mul_le_mul_of_nonneg_right (H (π * ‖ξ‖) (by positivity)) (sq_nonneg ‖FT f.1 ξ‖)
  --> a : grn (π * ‖ξ‖) * ‖FT (↑f) ξ‖ ^ 2 ≤ fit 6 (π * ‖ξ‖) * ‖FT (↑f) ξ‖ ^ 2
  have b : ∀ m x y : ℝ, 0 < m → 2 * x * y ≤ 1/m * x^2 + m * y^2 := fun m x y h => by
    --> m x y : ℝ;  h : 0 < m  ⊢ 2 * x * y ≤ 1 / m * x ^ 2 + m * y ^ 2
    field_simp; /-> ⊢ 2 * x * y * m ≤ x ^ 2 + y ^ 2 * m ^ 2 -/ nlinarith [sq_nonneg (x - m*y)]
  have b := b (4 * (tau - theta) * (π * ‖ξ‖)^2 + kap) ‖FT f.1 ξ‖ ‖FT u ξ‖ (by positivity)
  --> b : 2 * ‖FT (↑f) ξ‖ * ‖FT (⇑u) ξ‖ ≤ 1 / (4 * (tau - theta) * (π * ‖ξ‖) ^ 2 + kap) * ‖FT (↑f) ξ‖ ^ 2 + (4 * (tau - theta) * (π * ‖ξ‖) ^ 2 + kap) * ‖FT (⇑u) ξ‖ ^ 2
  rw [e, grn] at a
  --> a : 1 / (4 * (tau - theta) * (π * ‖ξ‖) ^ 2 + kap) * ‖FT (↑f) ξ‖ ^ 2 ≤ (fc 6 0 + ∑ t ∈ range 15, fc 6 (t + 1) * ga (π ^ 2 / ha t) 0 ξ) * ‖FT (↑f) ξ‖ ^ 2
  simp only [← mul_assoc, ← sum_mul]
  --> ⊢ 2 * ⟪FT (↑f) ξ, FT (⇑u) ξ⟫ ≤ fc 6 0 * ‖FT (↑f) ξ‖ ^ 2 + (∑ i ∈ range 15, fc 6 (i + 1) * ga (π ^ 2 / ha i) 0 ξ) * ‖FT (↑f) ξ‖ ^ 2 + (((tau - theta) * ∑ i, 4 * π ^ 2 * ξ.ofLp i ^ 2) * ‖FT (⇑u) ξ‖ ^ 2 + kap * ‖FT (⇑u) ξ‖ ^ 2)
  simp only [mul_pow, EuclideanSpace.norm_sq_eq, Fin.sum_univ_three, norm_eq_abs, sq_abs] at a b ⊢
  --> a : 1 / (4 * (tau - theta) * (π ^ 2 * (ξ.ofLp 0 ^ 2 + ξ.ofLp 1 ^ 2 + ξ.ofLp 2 ^ 2)) + kap) * ‖FT (↑f) ξ‖ ^ 2 ≤ …
  --> b : 2 * ‖FT (↑f) ξ‖ * ‖FT (⇑u) ξ‖ ≤ 1 / (4 * (tau - theta) * (π ^ 2 * (ξ.ofLp 0 ^ 2 + ξ.ofLp 1 ^ 2 + ξ.ofLp 2 ^ 2)) + kap) * ‖FT (↑f) ξ‖ ^ 2 + (4 * (tau - theta) * (π ^ 2 * (ξ.ofLp 0 ^ 2 + ξ.ofLp 1 ^ 2 + ξ.ofLp 2 ^ 2)) + kap) * ‖FT (⇑u) ξ‖ ^ 2
  --> ⊢ 2 * ⟪FT (↑f) ξ, FT (⇑u) ξ⟫ ≤ … + ((tau - theta) * (4 * π ^ 2 * ξ.ofLp 0 ^ 2 + 4 * π ^ 2 * ξ.ofLp 1 ^ 2 + 4 * π ^ 2 * ξ.ofLp 2 ^ 2) * ‖FT (⇑u) ξ‖ ^ 2 + kap * ‖FT (⇑u) ξ‖ ^ 2)
  linarith [real_inner_le_norm (FT f.1 ξ) (FT u ξ)]

lemma ricc {f f' : ℝ → ℝ} (d : ∀ x, HasDerivAt f (f' x) x) (c : Continuous f') {a b k : ℝ} (hab : a ≤ b) (hk : 0 < k) (hl : k * (b-a) ≤ 1.57) (z : ℝ) (hz : z = a ∧ f b = 0 ∨ z = b ∧ f a = 0) :
    k^2 * ∫ x in a..b, f x^2 ≤ ∫ x in a..b, f' x^2 := by
  have cf : Continuous f := continuous_iff_continuousAt.2 fun x => (d x).continuousAt
  have hc : ∀ x ∈ Set.Icc a b, cos (k * (z - x)) ≠ 0 := fun x ⟨p, q⟩ => by
    --> x : ℝ;  x✝ : x ∈ Set.Icc a b;  p : a ≤ x;  q : x ≤ b  ⊢ cos (k * (z - x)) ≠ 0
    have := pi_gt_d2
    --> this : 3.14 < π
    refine (cos_pos_of_mem_Ioo ⟨?_, ?_⟩).ne' <;> rcases hz with ⟨rfl, _⟩ | ⟨rfl, _⟩ <;> nlinarith
  have D : ∀ x ∈ Set.Icc a b, HasDerivAt (fun x => k * tan (k * (z-x)) * f x^2) (f' x^2 - k^2 * f x^2 - (f' x - k * tan (k * (z-x)) * f x)^2) x := fun x hx => by
    --> x : ℝ;  hx : x ∈ Set.Icc a b
    --> ⊢ HasDerivAt (fun x => k * tan (k * (z - x)) * f x ^ 2) (f' x ^ 2 - k ^ 2 * f x ^ 2 - (f' x - k * tan (k * (z - x)) * f x) ^ 2) x
    refine ((((hasDerivAt_tan (hc x hx)).comp x (((hasDerivAt_id' x).const_sub z).const_mul k)).const_mul k).mul ((d x).pow 2)).congr_deriv ?_
    --> ⊢ k * (1 / cos (k * (z - x)) ^ 2 * (k * -1)) * (f ^ 2) x + k * (tan ∘ fun y => k * (z - y)) x * (↑2 * f x ^ (2 - 1) * f' x) = f' x ^ 2 - k ^ 2 * f x ^ 2 - …
    rw [← inv_one_add_tan_sq (hc x hx)]; simp; /-> ⊢ -(k * ((1 + tan (k * (z - x)) ^ 2) * k) * f x ^ 2) + k * tan (k * (z - x)) * (2 * f x * f' x) = … -/ ring
  have := intervalIntegral.sub_le_integral_of_hasDeriv_right_of_le (φ := fun x => f' x^2 - k^2 * f x^2) hab (fun x hx => (D x hx).continuousAt.continuousWithinAt) (fun x hx => (D x (Set.Ioo_subset_Icc_self hx)).hasDerivWithinAt) (Continuous.integrableOn_Icc (by fun_prop)) (fun x _ => sub_le_self _ (sq_nonneg _))
  --> this : k * tan (k * (z - b)) * f b ^ 2 - k * tan (k * (z - a)) * f a ^ 2 ≤ ∫ (y : ℝ) in a..b, f' y ^ 2 - k ^ 2 * f y ^ 2
  rw [intervalIntegral.integral_sub (Continuous.intervalIntegrable (by fun_prop) _ _) (Continuous.intervalIntegrable (by fun_prop) _ _)] at this
  --> this : … ≤ (∫ (x : ℝ) in a..b, f' x ^ 2) - ∫ (x : ℝ) in a..b, k ^ 2 * f x ^ 2
  rcases hz with ⟨rfl, h⟩ | ⟨rfl, h⟩ <;> simpa [h] using this
def Av (a b : ℝ) (f : ℝ → ℝ) := (b-a)⁻¹ * ∫ x in a..b, f x
@[fun_prop] lemma Av_c {X} [TopologicalSpace X] (a b) {f : X → ℝ → ℝ} (h : Continuous fun z : X × ℝ => f z.1 z.2) : Continuous fun x => Av a b (f x) :=
  continuous_const.mul (intervalIntegral.continuous_parametric_intervalIntegral_of_continuous' h a b)
section
variable {a b : ℝ} {f h : ℝ → ℝ}
lemma Av_add (c : Continuous f) (d : Continuous h) : Av a b (fun x => f x + h x) = Av a b f + Av a b h := by
  simp only [Av, intervalIntegral.integral_add (c.intervalIntegrable _ _) (d.intervalIntegrable _ _), mul_add]
lemma Av_mul (c) : Av a b (fun x => c * f x) = c * Av a b f := by simp [Av, mul_left_comm]
lemma Av_le (l : a < b) (e : ∀ x, f x ≤ h x) (c : Continuous f) (d : Continuous h) : Av a b f ≤ Av a b h :=
  mul_le_mul_of_nonneg_left (intervalIntegral.integral_mono l.le (c.intervalIntegrable _ _) (d.intervalIntegrable _ _) e) (by simp [l.le])
lemma Av_var (l : a < b) (c : Continuous f) (m) : Av a b (fun x => (f x - m)^2) = Av a b (fun x => f x^2) - 2*m*Av a b f + m^2 := by
  simp only [show ∀ x, (f x - m)^2 = f x^2 + (-2*m) * f x + m^2 from fun x => by ring]
  --> ⊢ (Av a b fun x => f x ^ 2 + -2 * m * f x + m ^ 2) = (Av a b fun x => f x ^ 2) - 2 * m * Av a b f + m ^ 2
  rw [Av_add (by fun_prop) (by fun_prop), Av_add (by fun_prop) (by fun_prop), Av_mul]
  --> ⊢ ((Av a b fun x => f x ^ 2) + -2 * m * Av a b f + Av a b fun x => m ^ 2) = …
  simp [Av, (sub_pos.2 l).ne']; /-> ⊢ ((b - a)⁻¹ * ∫ (x : ℝ) in a..b, f x ^ 2) + -(2 * m * ((b - a)⁻¹ * ∫ (x : ℝ) in a..b, f x)) = ((b - a)⁻¹ * ∫ (x : ℝ) in a..b, f x ^ 2) - 2 * m * ((b - a)⁻¹ * ∫ (x : ℝ) in a..b, f x) -/ ring
lemma Av_sq (l : a < b) (c : Continuous f) : Av a b f^2 ≤ Av a b (fun x => f x^2) := by
  have : 0 ≤ Av a b (fun x => (f x - Av a b f)^2) := mul_nonneg (by simp [l.le]) (intervalIntegral.integral_nonneg l.le fun _ _ => sq_nonneg _)
  linarith [Av_var l c (Av a b f)]
lemma po1 {C} (l : a < b) (hC : (b-a)^2 ≤ 3.14^2 * C) (d : ∀ x, HasDerivAt f (h x) x) (c : Continuous h) : Av a b (fun x => f x^2) ≤ Av a b f^2 + C * Av a b (fun x => h x^2) := by
  have cf : Continuous f := continuous_iff_continuousAt.2 fun x => (d x).continuousAt
  have l' := sub_pos.2 l
  --> l' : 0 < b - a
  have hk : 0 < 3.14/(b-a) := by positivity
  have D := fun x => (d x).sub_const (f ((a+b)/2))
  --> D : ∀ (x : ℝ), HasDerivAt (fun x => f x - f ((a + b) / 2)) (h x) x
  have := add_le_add (ricc D c (a := a) (b := (a+b)/2) (by linarith) hk (by field_simp; linarith) a (by simp)) (ricc D c (b := b) (a := (a+b)/2) (by linarith) hk (by field_simp; linarith) b (by simp))
  --> this : ((3.14 / (b - a)) ^ 2 * ∫ (x : ℝ) in a..(a + b) / 2, (f x - f ((a + b) / 2)) ^ 2) + (3.14 / (b - a)) ^ 2 * ∫ (x : ℝ) in (a + b) / 2..b, (f x - f ((a + b) / 2)) ^ 2 ≤ (∫ (x : ℝ) in a..(a + b) / 2, h x ^ 2) + ∫ (x : ℝ) in (a + b) / 2..b, h x ^ 2
  rw [← mul_add, intervalIntegral.integral_add_adjacent_intervals, intervalIntegral.integral_add_adjacent_intervals] at this
  --> this : (3.14 / (b - a)) ^ 2 * ∫ (x : ℝ) in a..b, (f x - f ((a + b) / 2)) ^ 2 ≤ ∫ (x : ℝ) in a..b, h x ^ 2
  · have := mul_le_mul_of_nonneg_left this (inv_pos.2 l').le
    --> this : (b - a)⁻¹ * ((3.14 / (b - a)) ^ 2 * …) ≤ (b - a)⁻¹ * ∫ (x : ℝ) in a..b, h x ^ 2
    rw [mul_left_comm, ← Av, ← Av, Av_var l cf, div_pow, div_mul_eq_mul_div, div_le_iff₀ (by positivity)] at this
    --> this : 3.14 ^ 2 * ((Av a b fun x => f x ^ 2) - 2 * f ((a + b) / 2) * Av a b f + f ((a + b) / 2) ^ 2) ≤ (Av a b fun x => h x ^ 2) * (b - a) ^ 2
    nlinarith [mul_le_mul_of_nonneg_left hC ((sq_nonneg _).trans (Av_sq l c)), sq_nonneg (Av a b f - f ((a+b)/2))]
  --> this : (3.14 / (b - a)) ^ 2 * ∫ (x : ℝ) in a..b, (f x - f ((a + b) / 2)) ^ 2 ≤ …
  --> ⊢ IntervalIntegrable (fun x => h x ^ 2) volume a ((a + b) / 2)
  all_goals exact Continuous.intervalIntegrable (by fun_prop) _ _
lemma Av_d {f h : ℝ → ℝ → ℝ} (d : ∀ x y, HasDerivAt (f · y) (h x y) x) (c : ∀ x, Continuous (f x)) (c' : Continuous fun z : ℝ × ℝ => h z.1 z.2) (a b x) : HasDerivAt (fun x => Av a b (f x)) (Av a b (h x)) x := by
  obtain ⟨C, hC⟩ := ((isCompact_closedBall x 1).prod (isCompact_uIcc (a := a) (b := b))).exists_bound_of_continuousOn c'.continuousOn
  --> C : ℝ;  hC : ∀ x_1 ∈ Metric.closedBall x 1 ×ˢ Set.uIcc a b, ‖h x_1.1 x_1.2‖ ≤ C
  exact (intervalIntegral.hasDerivAt_integral_of_dominated_loc_of_deriv_le (μ := volume) (F := f) (F' := h) (bound := fun _ => C) (Metric.closedBall_mem_nhds x one_pos) (.of_forall fun x => (c x).aestronglyMeasurable) ((c x).intervalIntegrable _ _) (c'.comp (Continuous.prodMk_right x)).aestronglyMeasurable (ae_of_all _ fun y hy z hz => hC (z, y) ⟨hz, Set.uIoc_subset_uIcc hy⟩) intervalIntegrable_const (ae_of_all _ fun y _ z _ => d z y)).2.const_mul _
lemma po2 {C} {F G K : ℝ → ℝ} (l : a < b) (hC : (b-a)^2 ≤ 3.14^2 * C) (d : ∀ x, HasDerivAt f (h x) x) (e : ∀ x, F x ≤ f x^2 + C * G x) (e' : ∀ x, h x^2 ≤ K x) (c : Continuous h := by fun_prop) (c1 : Continuous F := by fun_prop) (c2 : Continuous G := by fun_prop) (c3 : Continuous K := by fun_prop) : Av a b F ≤ Av a b f^2 + C * (Av a b K + Av a b G) := by
  have cf : Continuous f := continuous_iff_continuousAt.2 fun x => (d x).continuousAt
  have := Av_le l e c1 (by fun_prop)
  --> this : Av a b F ≤ Av a b fun x => f x ^ 2 + C * G x
  rw [Av_add (by fun_prop) (by fun_prop), Av_mul] at this
  --> this : Av a b F ≤ (Av a b fun x => f x ^ 2) + C * Av a b G
  nlinarith [po1 l hC d c, Av_le l e' (by fun_prop) c3, show 0 ≤ C by nlinarith]
end
def p3 (x y z : ℝ) : Space := x • ee 0 + y • ee 1 + z • ee 2
@[simp] lemma p3_0 (x y z) : p3 x y z 0 = x := by simp [p3, ee]
@[simp] lemma p3_1 (x y z) : p3 x y z 1 = y := by simp [p3, ee]
@[simp] lemma p3_2 (x y z) : p3 x y z 2 = z := by simp [p3, ee]
@[fun_prop] lemma p3_c {X} [TopologicalSpace X] {f g h : X → ℝ} (a : Continuous f) (b : Continuous g) (c : Continuous h) : Continuous fun x => p3 (f x) (g x) (h x) := by unfold p3; fun_prop
def A3 (l h : ℕ → ℝ) (f : Space → ℝ) := Av (l 0) (h 0) fun x => Av (l 1) (h 1) fun y => Av (l 2) (h 2) fun z => f (p3 x y z)
lemma po3 {l h : ℕ → ℝ} {C} (L : ∀ k < 3, l k < h k) (H : ∀ k < 3, (h k - l k)^2 ≤ 3.14^2 * C) (f : SS) : A3 l h (fun x => f x^2) ≤ A3 l h f^2 + C * ∑ k, A3 l h fun x => DD k f x^2 := by
  have D : ∀ {k x} {c : ℝ → Space}, HasDerivAt c ((1:ℝ) • ee k) x → HasDerivAt (fun x => f (c x)) (DD k f (c x)) x := fun h => by
    --> L : ∀ k < 3, l k < h✝ k;  H : ∀ k < 3, (h✝ k - l k) ^ 2 ≤ 3.14 ^ 2 * C;  k✝ : Fin 3;  c✝ : ℝ → Space
    --> h : HasDerivAt c✝ (1 • ee k✝) x✝  ⊢ HasDerivAt (fun x => f (c✝ x)) (((DD k✝) f) (c✝ x✝)) x✝
    rw [one_smul] at h; /-> h : HasDerivAt c✝ (ee k✝) x✝ -/ exact f.differentiableAt.hasFDerivAt.comp_hasDerivAt _ h
  have E := fun k (x : ℝ) => (hasDerivAt_id' x).smul_const (ee k)
  --> E : ∀ (k : Fin 3) (x : ℝ), HasDerivAt (fun y => y • ee k) (1 • ee k) x
  have d0 : ∀ x y z, HasDerivAt (fun x => f (p3 x y z)) (DD 0 f (p3 x y z)) x := fun x y z => D (((E _ _).add_const _).add_const _)
  have d1 : ∀ x y z, HasDerivAt (fun y => f (p3 x y z)) (DD 1 f (p3 x y z)) y := fun x y z => D (((E _ _).const_add _).add_const _)
  have d2 : ∀ x y z, HasDerivAt (fun z => f (p3 x y z)) (DD 2 f (p3 x y z)) z := fun x y z => D ((E _ _).const_add _)
  have L1 := L 1 (by simp)
  --> L1 : l 1 < h 1
  have L2 := L 2 (by simp)
  --> L2 : l 2 < h 2
  have a := fun x y => po1 L2 (H 2 (by simp)) (d2 x y) (by fun_prop)
  --> a : ∀ (x y : ℝ), (Av (l 2) (h 2) fun x_1 => f (p3 x y x_1) ^ 2) ≤ (Av (l 2) (h 2) fun z => f (p3 x y z)) ^ 2 + C * Av (l 2) (h 2) fun x_1 => ((DD 2) f) (p3 x y x_1) ^ 2
  have b := fun x => po2 L1 (H 1 (by simp)) (Av_d (d1 x) (by fun_prop) (by fun_prop) (l 2) (h 2)) (a x) (fun y => Av_sq L2 (by fun_prop))
  --> b : ∀ (x : ℝ), (Av (l 1) (h 1) fun x_1 => Av (l 2) (h 2) fun x_2 => f (p3 x x_1 x_2) ^ 2) ≤ (Av (l 1) (h 1) fun x_1 => Av (l 2) (h 2) fun y => f (p3 x x_1 y)) ^ 2 + C * ((Av (l 1) (h 1) fun y => Av (l 2) (h 2) fun x_1 => ((DD 1) f) (p3 x y x_1) ^ 2) + Av (l 1) (h 1) fun x_1 => Av (l 2) (h 2) fun x_2 => ((DD 2) f) (p3 x x_1 x_2) ^ 2)
  have j := fun x y => Av_sq (f := fun z => DD 0 f (p3 x y z)) L2 (by fun_prop)
  --> j : ∀ (x y : ℝ), (Av (l 2) (h 2) fun z => ((DD 0) f) (p3 x y z)) ^ 2 ≤ Av (l 2) (h 2) fun x_1 => ((DD 0) f) (p3 x y x_1) ^ 2
  have c := po2 (L 0 (by simp)) (H 0 (by simp)) (Av_d (fun x y => Av_d (fun x => d0 x y) (by fun_prop) (by fun_prop) (l 2) (h 2) x) (by fun_prop) (by fun_prop) (l 1) (h 1)) b (fun x => (Av_sq L1 (by fun_prop)).trans (Av_le L1 (j x) (by fun_prop) (by fun_prop)))
  rw [Av_add (by fun_prop) (by fun_prop)] at c
  rw [Fin.sum_univ_three, add_assoc]; /-> ⊢ (A3 l h fun x => f x ^ 2) ≤ A3 l h ⇑f ^ 2 + C * ((A3 l h fun x => ((DD 0) f) x ^ 2) + ((A3 l h fun x => ((DD 1) f) x ^ 2) + A3 l h fun x => ((DD 2) f) x ^ 2)) -/ exact c
def Bx (l h : ℕ → ℝ) : Set Space := {x | ∀ k : Fin 3, l k ≤ x k ∧ x k < h k}
def me : (ℝ × ℝ × ℝ) ≃ᵐ Space := ((MeasurableEquiv.refl ℝ).prodCongr MeasurableEquiv.finTwoArrow.symm).trans ((MeasurableEquiv.piFinSuccAbove (fun _ : Fin 3 => ℝ) 0).symm.trans (MeasurableEquiv.toLp 2 _))
lemma me_p : MeasurePreserving me := (PiLp.volume_preserving_toLp (Fin 3)).comp ((volume_preserving_piFinSuccAbove (fun _ : Fin 3 => ℝ) 0).symm.comp ((MeasurePreserving.id volume).prod (volume_preserving_finTwoArrow ℝ).symm))
lemma me_ap (z) : me z = p3 z.1 z.2.1 z.2.2 := by
  ext k; /-> k : Fin 3  ⊢ (me z).ofLp k = (p3 z.1 z.2.1 z.2.2).ofLp k -/ fin_cases k <;> simp <;> rfl
lemma me_B (l h) : me ⁻¹' Bx l h = Set.Ico (l 0) (h 0) ×ˢ Set.Ico (l 1) (h 1) ×ˢ Set.Ico (l 2) (h 2) := by
  ext z; /-> z : ℝ × ℝ × ℝ  ⊢ z ∈ ⇑me ⁻¹' Bx l h ↔ z ∈ Set.Ico (l 0) (h 0) ×ˢ Set.Ico (l 1) (h 1) ×ˢ Set.Ico (l 2) (h 2) -/ simp [Bx, me_ap, Fin.forall_fin_succ]
lemma Bx_m (l h) : MeasurableSet (Bx l h) := by
  rw [← me.measurableSet_preimage, me_B]; /-> ⊢ MeasurableSet (Set.Ico (l 0) (h 0) ×ˢ Set.Ico (l 1) (h 1) ×ˢ Set.Ico (l 2) (h 2)) -/ exact measurableSet_Ico.prod (measurableSet_Ico.prod measurableSet_Ico)
lemma Bx_f (l h) : volume (Bx l h) ≠ ⊤ := by
  rw [← me_p.measure_preimage_equiv, me_B]; /-> ⊢ volume (Set.Ico (l 0) (h 0) ×ˢ Set.Ico (l 1) (h 1) ×ˢ Set.Ico (l 2) (h 2)) ≠ ⊤ -/ simp [Measure.volume_eq_prod, ENNReal.mul_eq_top]
def iB (l h : ℕ → ℝ) : XX := ⟨(Bx l h).indicator fun _ => 1, memLp_one_iff_integrable.1 (memLp_indicator_const _ (Bx_m l h) _ (.inr (Bx_f l h))), memLp_indicator_const _ (Bx_m l h) _ (.inr (Bx_f l h))⟩
lemma iB_int {l h : ℕ → ℝ} (L : ∀ k < 3, l k < h k) {f : Space → ℝ} (c : Continuous f) : ∫ x, (iB l h).1 x * f x = ∫ x in l 0..h 0, ∫ y in l 1..h 1, ∫ z in l 2..h 2, f (p3 x y z) := by
  trans ∫ x in Bx l h, f x
  --> ⊢ ∫ (x : Space), ↑(iB l h) x * f x = ∫ (x : Space) in Bx l h, f x
  · rw [← integral_indicator (Bx_m l h)]; congr 1; ext x; /-> x : Space  ⊢ ↑(iB l h) x * f x = (Bx l h).indicator f x -/ by_cases q : x ∈ Bx l h <;> simp [iB, q]
  --> ⊢ ∫ (x : Space) in Bx l h, f x = …
  rw [← me_p.setIntegral_preimage_emb me.measurableEmbedding, me_B]
  --> ⊢ ∫ (x : ℝ × ℝ × ℝ) in Set.Ico (l 0) (h 0) ×ˢ Set.Ico (l 1) (h 1) ×ˢ Set.Ico (l 2) (h 2), f (me x) ∂volume = …
  simp only [me_ap, fun f : ℝ → ℝ => intervalIntegral.integral_of_le (f := f) (μ := volume) (L 0 (by simp)).le, intervalIntegral.integral_of_le (L 1 (by simp)).le, intervalIntegral.integral_of_le (L 2 (by simp)).le, ← integral_Ico_eq_integral_Ioc]
  --> ⊢ ∫ (x : ℝ × ℝ × ℝ) in …, f (p3 x.1 x.2.1 x.2.2) ∂volume = ∫ (x : ℝ) in Set.Ico (l 0) (h 0), ∫ (y : ℝ) in Set.Ico (l 1) (h 1), ∫ (z : ℝ) in Set.Ico (l 2) (h 2), f (p3 x y z) ∂volume ∂volume ∂volume
  have s := @Set.Ico_subset_Icc_self ℝ _
  --> s : ∀ {a b : ℝ}, Set.Ico b a ⊆ Set.Icc b a
  refine (setIntegral_prod _ ?_).trans (integral_congr_ae (ae_of_all _ fun x => setIntegral_prod _ ?_))
  --> ⊢ IntegrableOn (fun x => f (p3 x.1 x.2.1 x.2.2)) (Set.Ico (l 0) (h 0) ×ˢ …) (volume.prod volume)
  · exact (ContinuousOn.integrableOn_compact (isCompact_Icc.prod (isCompact_Icc.prod isCompact_Icc)) (Continuous.continuousOn (by fun_prop))).mono_set (Set.prod_mono s (Set.prod_mono s s))
  --> x : ℝ
  --> ⊢ IntegrableOn (fun y => f (p3 (x, y).1 (x, y).2.1 (x, y).2.2)) (Set.Ico (l 1) (h 1) ×ˢ Set.Ico (l 2) (h 2)) (volume.prod volume)
  · exact (ContinuousOn.integrableOn_compact (isCompact_Icc.prod isCompact_Icc) (Continuous.continuousOn (by fun_prop))).mono_set (Set.prod_mono s s)
lemma pr3 (f : ℕ → ℝ) : ∏ k ∈ range 3, f k = f 0 * f 1 * f 2 := by simp [prod_range_succ]
lemma poinc {l h : ℕ → ℝ} {u t} (hu : 0 < u) (L : ∀ k < 3, l k < h k) (H : ∀ k < 3, u * (h k - l k)^2 ≤ 3.14^2 * t) (f : SS) :
    u * ∫ x, (iB l h).1 x * f x^2 ≤ u / (∏ k ∈ range 3, (h k - l k)) * ix (iB l h) (toX f)^2 + t * ∑ k, ∫ x, (iB l h).1 x * DD k f x^2 := by
  have v : 0 < ∏ k ∈ range 3, (h k - l k) := prod_pos fun k hk => sub_pos.2 (L k (mem_range.1 hk))
  have e : ∀ f, Continuous f → A3 l h f = (∫ x, (iB l h).1 x * f x) / ∏ k ∈ range 3, (h k - l k) := fun f c => by
    --> f : Space → ℝ;  c : Continuous f
    --> ⊢ A3 l h f = (∫ (x : Space), ↑(iB l h) x * f x) / ∏ k ∈ range 3, (h k - l k)
    simp only [iB_int L c, A3, Av, intervalIntegral.integral_const_mul, pr3, div_eq_mul_inv, mul_inv]; /-> ⊢ (h 0 - l 0)⁻¹ * ((h 1 - l 1)⁻¹ * ((h 2 - l 2)⁻¹ * ∫ (x : ℝ) in l 0..h 0, ∫ (x_1 : ℝ) in l 1..h 1, ∫ (x_2 : ℝ) in l 2..h 2, f (p3 x x_1 x_2))) = (∫ (x : ℝ) in l 0..h 0, ∫ (y : ℝ) in l 1..h 1, ∫ (z : ℝ) in l 2..h 2, f (p3 x y z)) * ((h 0 - l 0)⁻¹ * (h 1 - l 1)⁻¹ * (h 2 - l 2)⁻¹) -/ ring
  have := po3 (C := t/u) L (fun k hk => by rw [← mul_div_assoc, le_div_iff₀' hu]; exact H k hk) f
  --> this : (A3 l h fun x => f x ^ 2) ≤ A3 l h ⇑f ^ 2 + t / u * ∑ k, A3 l h fun x => ((DD k) f) x ^ 2
  simp (disch := fun_prop) only [e, ← sum_div] at this
  --> this : (∫ (x : Space), ↑(iB l h) x * f x ^ 2) / ∏ k ∈ range 3, (h k - l k) ≤ ((∫ (x : Space), ↑(iB l h) x * f x) / ∏ k ∈ range 3, (h k - l k)) ^ 2 + t / u * ((∑ i, ∫ (x : Space), ↑(iB l h) x * ((DD i) f) x ^ 2) / ∏ k ∈ range 3, (h k - l k))
  rw [ix_ap, toX_ap]
  --> ⊢ … ≤ (u / ∏ k ∈ range 3, (h k - l k)) * (∫ (x : Space), ↑(iB l h) x * f x) ^ 2 + …
  generalize ∏ k ∈ range 3, (h k - l k) = w at *
  --> w : ℝ;  v : 0 < w
  --> e : ∀ (f : Space → ℝ), Continuous f → A3 l h f = (∫ (x : Space), ↑(iB l h) x * f x) / w
  --> this : … / w ≤ ((∫ (x : Space), ↑(iB l h) x * f x) / w) ^ 2 + t / u * (… / w)  ⊢ … ≤ u / w * … + …
  refine le_trans (le_of_eq ?_) ((mul_le_mul_of_nonneg_left this (mul_pos hu v).le).trans (le_of_eq ?_)) <;> field_simp
lemma iB_sep {l h : ℕ → ℝ} (L : ∀ k < 3, l k < h k) (F f : ℕ → ℝ → ℝ) (d : ∀ k x, HasDerivAt (F k) (f k x) x) (c : ∀ k, Continuous (f k)) :
    ∫ x, (iB l h).1 x * (f 0 (x 0) * f 1 (x 1) * f 2 (x 2)) = ∏ k ∈ range 3, (F k (h k) - F k (l k)) := by
  rw [iB_int L (by fun_prop), pr3]
  --> ⊢ ∫ (x : ℝ) in l 0..h 0, ∫ (y : ℝ) in l 1..h 1, ∫ (z : ℝ) in l 2..h 2, f 0 ((p3 x y z).ofLp 0) * f 1 ((p3 x y z).ofLp 1) * f 2 ((p3 x y z).ofLp 2) = (F 0 (h 0) - F 0 (l 0)) * (F 1 (h 1) - F 1 (l 1)) * (F 2 (h 2) - F 2 (l 2))
  simp [fun k a b => intervalIntegral.integral_eq_sub_of_hasDerivAt (a := a) (b := b) (fun x _ => d k x) ((c k).intervalIntegrable _ _)]
lemma e1_d {a} (h : 0 < a) (x) : HasDerivAt (e1 a) (exp (-(a * x^2))) x := by
  have c : Continuous fun t : ℝ => exp (-t^2) := by fun_prop
  refine ((((c.integral_hasStrictDerivAt 0 _).hasDerivAt.comp x ((hasDerivAt_id' x).const_mul √a)).const_mul (2/√π)).const_mul (√π/(2*√a))).congr_deriv ?_
  rw [mul_pow, sq_sqrt h.le]; field_simp
lemma e2_d {a} (h : 0 < a) (x) : HasDerivAt (e2 a) (e1 a x) x := by
  refine (((hasDerivAt_id' x).mul (e1_d h x)).add (((hasDerivAt_pow 2 x).const_mul a).neg.exp.div_const (2*a))).congr_deriv ?_
  simp; field_simp; ring
lemma e1_neg (a x) : e1 a (-x) = - e1 a x := by
  have := intervalIntegral.integral_comp_neg (a := √a * x) (b := 0) fun t => exp (-t^2)
  --> this : ∫ (x : ℝ) in √a * x..0, rexp (-(-x) ^ 2) = ∫ (x : ℝ) in -0..-(√a * x), rexp (-x ^ 2)
  simp only [neg_sq, neg_zero] at this
  --> this : ∫ (x : ℝ) in √a * x..0, rexp (-x ^ 2) = ∫ (x : ℝ) in 0..-(√a * x), rexp (-x ^ 2)
  simp only [e1, Numerics.erf, mul_neg, ← this]; rw [intervalIntegral.integral_symm]; ring
lemma iB_g {l h : ℕ → ℝ} (L : ∀ k < 3, l k < h k) {a} (ha : 0 < a) (A) : ∫ x, (iB l h).1 x * ga a (pt A) x = ∏ k ∈ range 3, (e1 a (h k - A k) - e1 a (l k - A k)) := by
  rw [← iB_sep L (fun k x => e1 a (x - A k)) _ (fun k x => (e1_d ha _).comp_sub_const x (A k)) (by fun_prop)]
  --> ⊢ … = ∫ (x : Space), ↑(iB l h) x * (rexp (-(a * (x.ofLp 0 - A 0) ^ 2)) * rexp (-(a * (x.ofLp 1 - A 1) ^ 2)) * rexp (-(a * (x.ofLp 2 - A 2) ^ 2)))
  simp [ga, dd_eq, mul_add, exp_add, mul_comm, mul_left_comm, mul_assoc]
lemma iB_W {l h l' h' : ℕ → ℝ} (L : ∀ k < 3, l k < h k) (L' : ∀ k < 3, l' k < h' k) {a} (ha : 0 < a) : Wb a (iB l h) (iB l' h') = ∏ k ∈ range 3, (e2 a (h k - l' k) - e2 a (l k - l' k) - (e2 a (h k - h' k) - e2 a (l k - h' k))) := by
  have c : Continuous (e1 a) := continuous_iff_continuousAt.2 fun x => (e1_d ha x).continuousAt
  have := iB_sep L (fun k x => e2 a (x - l' k) - e2 a (x - h' k)) _ (fun k x => ((e2_d ha _).comp_sub_const x (l' k)).sub ((e2_d ha _).comp_sub_const x (h' k))) (by fun_prop)
  --> this : ∫ (x : Space), ↑(iB l h) x * ((e1 a (x.ofLp 0 - l' 0) - e1 a (x.ofLp 0 - h' 0)) * (e1 a (x.ofLp 1 - l' 1) - e1 a (x.ofLp 1 - h' 1)) * (e1 a (x.ofLp 2 - l' 2) - e1 a (x.ofLp 2 - h' 2))) = ∏ k ∈ range 3, (e2 a (h k - l' k) - e2 a (h k - h' k) - (e2 a (l k - l' k) - e2 a (l k - h' k)))
  rw [← (Wb_H ha.le _ _).2]
  --> ⊢ ∫ (x : Space), (fun x => ↑(iB l h) x * ∫ (y : Space), ga a x y * ↑(iB l' h') y) x = …
  refine Eq.trans ?_ (this.trans (prod_congr rfl fun _ _ => by ring))
  --> ⊢ … = ∫ (x : Space), ↑(iB l h) x * ((e1 a (x.ofLp 0 - l' 0) - e1 a (x.ofLp 0 - h' 0)) * (e1 a (x.ofLp 1 - l' 1) - e1 a (x.ofLp 1 - h' 1)) * (e1 a (x.ofLp 2 - l' 2) - e1 a (x.ofLp 2 - h' 2)))
  congr 1; ext x; beta_reduce; congr 1
  --> x : Space
  --> ⊢ ∫ (y : Space), ga a x y * ↑(iB l' h') y = (e1 a (x.ofLp 0 - l' 0) - e1 a (x.ofLp 0 - h' 0)) * (e1 a (x.ofLp 1 - l' 1) - e1 a (x.ofLp 1 - h' 1)) * (e1 a (x.ofLp 2 - l' 2) - e1 a (x.ofLp 2 - h' 2))
  obtain ⟨A, rfl⟩ : ∃ A, x = pt A := ⟨fun k => if h : k < 3 then x ⟨k, h⟩ else 0, by ext k; /-> k : Fin 3  ⊢ x.ofLp k = (pt fun k => if h : k < 3 then x.ofLp ⟨k, h⟩ else 0).ofLp k -/ simp⟩
  --> ⊢ ∫ (y : Space), ga a (pt A) y * ↑(iB l' h') y = (e1 a ((pt A).ofLp 0 - l' 0) - e1 a ((pt A).ofLp 0 - h' 0)) * (e1 a ((pt A).ofLp 1 - l' 1) - e1 a ((pt A).ofLp 1 - h' 1)) * (e1 a ((pt A).ofLp 2 - l' 2) - e1 a ((pt A).ofLp 2 - h' 2))
  simp only [mul_comm (ga _ _ _), iB_g L' ha, pr3, ← neg_sub (A _) (l' _), ← neg_sub (A _) (h' _), e1_neg]
  --> ⊢ (-e1 a (A 0 - h' 0) - -e1 a (A 0 - l' 0)) * (-e1 a (A 1 - h' 1) - -e1 a (A 1 - l' 1)) * (-e1 a (A 2 - h' 2) - -e1 a (A 2 - l' 2)) = …
  simp; /-> ⊢ (-e1 a (A 0 - h' 0) + e1 a (A 0 - l' 0)) * (-e1 a (A 1 - h' 1) + e1 a (A 1 - l' 1)) * (-e1 a (A 2 - h' 2) + e1 a (A 2 - l' 2)) = (e1 a (A 0 - l' 0) - e1 a (A 0 - h' 0)) * (e1 a (A 1 - l' 1) - e1 a (A 1 - h' 1)) * (e1 a (A 2 - l' 2) - e1 a (A 2 - h' 2)) -/ ring
end
noncomputable section
open scoped SchwartzMap ContDiff
open Function (update)
abbrev Cf (n : ℕ) := Fin (n+1) → Space
variable {n : ℕ} {ψ : Cf n → ℝ}
def sp (i : Fin (n+1)) : (Space × (Fin n → Space)) ≃ᵐ Cf n := (MeasurableEquiv.piFinSuccAbove (fun _ => Space) i).symm
lemma sp_p (i : Fin (n+1)) : MeasurePreserving (sp i) := (volume_preserving_piFinSuccAbove (fun _ => Space) i).symm
lemma sp_u (i : Fin (n+1)) (z w y) : update (sp i (w, y)) i z = sp i (z, y) := Fin.update_insertNth (α := fun _ => Space) i w z y
lemma sp_i (i : Fin (n+1)) (z) : sp i z i = z.1 := Fin.insertNth_apply_same (α := fun _ => Space) i _ _
def Sl (i : Fin (n+1)) (F : Cf n → ℝ) (x : Cf n) := ∫ z, F (update x i z)
lemma HI.sl {F : Cf n → ℝ} {a} (H : HI F a) (i) : HI (fun y => Sl i F (sp i (0, y))) a := by
  have I := ((sp_p i).integrable_comp_emb (sp i).measurableEmbedding).2 H.1
  --> I : Integrable (F ∘ ⇑(sp i)) volume
  simp only [Sl, sp_u]
  --> ⊢ HI (fun y => ∫ (z : Space), F ((sp i) (z, y))) a
  exact ⟨I.integral_prod_right, (integral_prod_symm _ I).symm.trans (((sp_p i).integral_comp' F).trans H.2)⟩
structure Gd (ψ : Cf n → ℝ) : Prop where
  s : ContDiff ℝ ∞ ψ
  c : HasCompactSupport ψ
def dN (ψ : Cf n → ℝ) (i : Fin (n+1)) (k : Fin 3) (x : Cf n) := fderiv ℝ ψ x (Pi.single i (ee k))
def Gd.S (G : Gd ψ) (i : Fin (n+1)) (x : Cf n) : SS := (G.c.comp_isClosedEmbedding (isClosedEmbedding_update x i)).toSchwartzMap (G.s.comp (contDiff_update _ x i))
lemma Gd.S_ap (G : Gd ψ) (i x z) : G.S i x z = ψ (update x i z) := rfl
lemma dN_u (s : ContDiff ℝ ∞ ψ) (i k x) (z : Space) : dN ψ i k (update x i z) = fderiv ℝ (fun z => ψ (update x i z)) z (ee k) := by
  refine Eq.trans ?_ (congrArg (· (ee k)) ((s.differentiable (by simp) _).hasFDerivAt.comp z (hasFDerivAt_update x (i := i) z)).fderiv).symm
  --> ⊢ dN ψ i k (update x i z) = (fderiv ℝ ψ (update x i z) ∘SL ContinuousLinearMap.pi (Pi.single i (ContinuousLinearMap.id ℝ Space))) (ee k)
  simp only [dN, ContinuousLinearMap.comp_apply]; congr 1; funext j
  --> j : Fin (n + 1)
  --> ⊢ Pi.single i (ee k) j = (ContinuousLinearMap.pi (Pi.single i (ContinuousLinearMap.id ℝ Space))) (ee k) j
  by_cases h : j = i <;> simp [h]
lemma dN_c (s : ContDiff ℝ ∞ ψ) (i k) : Continuous (dN ψ i k) := (s.continuous_fderiv (by simp)).clm_apply continuous_const
lemma Gd.m (G : Gd ψ) {f : Cf n → ℝ} (c : Continuous f) : HI (fun x => f x * ψ x^2) (mean f ψ) :=
  hI ((c.mul (G.s.continuous.pow 2)).integrable_of_hasCompactSupport (by rw [sq]; /-> ⊢ HasCompactSupport (f * (ψ * ψ)) -/ exact G.c.mul_left.mul_left))
lemma Gd.L2 (G : Gd ψ) : MemLp ψ 2 := G.s.continuous.memLp_of_hasCompactSupport G.c
def Nm (ψ : Cf n → ℝ) := ∫ x, ψ x^2
lemma Gd.N (G : Gd ψ) : HI (fun x => ψ x^2) (Nm ψ) := hI G.L2.integrable_sq
def Ki (ψ : Cf n → ℝ) (i) := ∑ k, Nm (dN ψ i k)
lemma Ki_nn (i) : 0 ≤ Ki ψ i := by unfold Ki Nm; /-> ⊢ 0 ≤ ∑ k, ∫ (x : Cf n), dN ψ i k x ^ 2 -/ positivity
lemma Gd.D (G : Gd ψ) (i k) : HI (fun x => dN ψ i k x^2) (Nm (dN ψ i k)) :=
  hI ((dN_c G.s i k).memLp_of_hasCompactSupport (G.c.fderiv_apply ℝ _)).integrable_sq
lemma Gd.K (G : Gd ψ) (i) : HI (fun y => KK (G.S i (sp i (0, y)))) (Ki ψ i) :=
  (HI.sum univ fun k _ => (G.D i k).sl i).cg fun y => by simp only [KK, ip_sq, Sl, dN_u G.s]; /-> ⊢ ∑ x, ∫ (x_1 : Space), ((DD x) (G.S i ((sp i) (0, y)))) x_1 ^ 2 = ∑ i_1, ∫ (z : Space), (fderiv ℝ (fun z => ψ (update ((sp i) (0, y)) i z)) z) (ee i_1) ^ 2 -/ rfl
lemma hardy0 (f : SS) (hf : HasCompactSupport f) (A) {d : ℝ} (hd : 0 < d) : ∫ x, (dd x A + d)⁻¹ * f x^2 ≤ 4 * KK f := by
  have p : ∀ x, 0 < dd x A + d := fun x => by linarith [dd_nn x A]
  have s : ContDiff ℝ ∞ fun x => (dd x A + d)⁻¹ := ((dd_T A).1.add contDiff_const).inv fun x => (p x).ne'
  let u : SS := (hf.mul_left (f := fun x => (dd x A + d)⁻¹)).toSchwartzMap (s.mul (f.smooth _))
  have hu : ∀ x, u x = (dd x A + d)⁻¹ * f x := fun _ => rfl
  let w := fun k => mS f (mS (fun x => x k - A k) u)
  have hw := fun k x => DD_eq (F := w k) (f := fun x => f x * ((x k - A k) * ((dd x A + d)⁻¹ * f x))) (fun x => by simp only [w]; /-> k : Fin 3;  x : Space  ⊢ ((mS ⇑f) ((mS fun x => x.ofLp k - A.ofLp k) u)) x = f x * ((x.ofLp k - A.ofLp k) * ((dd x A + d)⁻¹ * f x)) -/ rw [mS_ap f.hasTemperateGrowth, mS_ap (by unfold TG; fun_prop), hu])
    ((PD_S k x f).mul ((PD_c k x _).mul (PD.mul (f := fun x => (dd x A + d)⁻¹) ((HasDerivAt.add_const d (PD_dd k x A)).inv (p _).ne') (PD_S k x f))))
  --> hw : ∀ (k : Fin 3) (x : Space), ((DD k) (w k)) x = ((DD k) f) x * ((x.ofLp k - A.ofLp k) * ((dd x A + d)⁻¹ * f x)) + f x * (1 * ((dd x A + d)⁻¹ * f x) + (x.ofLp k - A.ofLp k) * (-(2 * (x.ofLp k - A.ofLp k)) / ((fun x => dd x A) (x + 0 • ee k) + d) ^ 2 * f x + (dd x A + d)⁻¹ * ((DD k) f) x))
  refine (hI ((SI u f).congr (ae_of_all _ fun x => by simp only [hu]; ring))).le ((HI.sum univ fun k _ => ((ip_H (DD k f) (DD k f)).mul 4).add ((hI (DD k (w k)).integrable).mul 2)).cv (by simp [DD_int, KK, mul_sum])) fun x => ?_
  --> x : Space
  --> ⊢ (dd x A + d)⁻¹ * f x ^ 2 ≤ ∑ i, (4 * (((DD i) f) x * ((DD i) f) x) + 2 * ((DD i) (w i)) x)
  simp only [hw, Fin.sum_univ_three, zero_smul, add_zero, div_eq_mul_inv, ← inv_pow]
  have e := inv_mul_cancel₀ (p x).ne'
  --> e : (dd x A + d)⁻¹ * (dd x A + d) = 1  ⊢ (long)
  generalize (dd x A + d)⁻¹ = t at *
  --> t : ℝ;  e : t * (dd x A + d) = 1  ⊢ (long)
  rw [dd_eq] at e
  --> e : t * ((x.ofLp 0 - A.ofLp 0) ^ 2 + (x.ofLp 1 - A.ofLp 1) ^ 2 + (x.ofLp 2 - A.ofLp 2) ^ 2 + d) = 1
  --> ⊢ (long)
  have q := fun k => sq_nonneg (2 * DD k f x + (x k - A k) * t * f x)
  --> q : ∀ (k : Fin 3), 0 ≤ (2 * ((DD k) f) x + (x.ofLp k - A.ofLp k) * t * f x) ^ 2  ⊢ (long)
  have : 0 ≤ d * t^2 * f x^2 := by positivity
  linarith [q 0, q 1, q 2, congrArg (· * t * f x^2) e]
lemma Gd.hardy (G : Gd ψ) (i) (A : Cf n → Space) (c : Continuous A) (h : ∀ x z, A (update x i z) = A x) :
    ∃ v ≤ 4 * Ki ψ i, HI (fun x => (dd (x i) (A x))⁻¹ * ψ x^2) v := by
  have cψ := G.s.continuous
  --> cψ : Continuous ψ
  let d : ℕ → ℝ := fun m => 1 / (m+1)
  have dp : ∀ m, 0 < d m := fun m => by positivity
  have p : ∀ m (x : Cf n), 0 < dd (x i) (A x) + d m := fun m x => add_pos_of_nonneg_of_pos (dd_nn _ _) (dp m)
  have I := fun m => G.m (f := fun x => (dd (x i) (A x) + d m)⁻¹) (Continuous.inv₀ (by fun_prop) fun x => (p m x).ne')
  --> I : ∀ (m : ℕ), HI (fun x => (dd (x i) (A x) + d m)⁻¹ * ψ x ^ 2) (mean (fun x => (dd (x i) (A x) + d m)⁻¹) ψ)
  have B := fun m => ((I m).sl i).le ((G.K i).mul 4) fun y => by
    --> m : ℕ;  y : Fin n → Space
    --> ⊢ Sl i (fun x => (dd (x i) (A x) + d m)⁻¹ * ψ x ^ 2) ((sp i) (0, y)) ≤ 4 * KK (G.S i ((sp i) (0, y)))
    simpa [Sl, h, Gd.S_ap] using hardy0 (G.S i (sp i (0, y))) (G.c.comp_isClosedEmbedding (isClosedEmbedding_update _ i)) (A (sp i (0, y))) (dp m)
  --> B : ∀ (m : ℕ), mean (fun x => (dd (x i) (A x) + d m)⁻¹) ψ ≤ 4 * Ki ψ i
  have nn : 0 ≤ᵐ[volume] fun x : Cf n => (dd (x i) (A x))⁻¹ * ψ x^2 := ae_of_all _ fun x => mul_nonneg (inv_nonneg.2 (dd_nn _ _)) (sq_nonneg _)
  have L : ∫⁻ x : Cf n, .ofReal ((dd (x i) (A x))⁻¹ * ψ x^2) ≤ .ofReal (4 * Ki ψ i) := by
    refine le_trans (lintegral_mono fun x => ?_) ((lintegral_liminf_le' (u := Filter.atTop) fun m => (I m).1.aemeasurable.ennreal_ofReal).trans (Filter.liminf_le_of_frequently_le' (.of_forall fun m => ?_)))
    --> x : Cf n
    --> ⊢ … ≤ Filter.liminf (fun i_1 => ENNReal.ofReal ((dd (x i) (A x) + d i_1)⁻¹ * ψ x ^ 2)) Filter.atTop
    · by_cases z : dd (x i) (A x) = 0
      --> z : dd (x i) (A x) = 0
      · simp [z]
      --> z : ¬dd (x i) (A x) = 0
      refine (ENNReal.tendsto_ofReal (Filter.Tendsto.mul_const _ (Filter.Tendsto.inv₀ ?_ z))).liminf_eq.ge
      --> ⊢ Filter.Tendsto (fun i_1 => dd (x i) (A x) + d i_1) Filter.atTop (nhds (dd (x i) (A x)))
      simpa [d] using tendsto_one_div_add_atTop_nhds_zero_nat.const_add (dd (x i) (A x))
    --> m : ℕ
    --> ⊢ ∫⁻ (a : Cf n), ENNReal.ofReal ((dd (a i) (A a) + d m)⁻¹ * ψ a ^ 2) ≤ ENNReal.ofReal (4 * Ki ψ i)
    · rw [← ofReal_integral_eq_lintegral_ofReal (I m).1 (ae_of_all _ fun x => mul_nonneg (inv_pos.2 (p m x)).le (sq_nonneg _))]
      --> ⊢ ENNReal.ofReal (∫ (x : Cf n), (dd (x i) (A x) + d m)⁻¹ * ψ x ^ 2) ≤ ENNReal.ofReal (4 * Ki ψ i)
      exact ENNReal.ofReal_le_ofReal (B m)
  have J : Integrable fun x : Cf n => (dd (x i) (A x))⁻¹ * ψ x^2 := ⟨((dd_c (continuous_apply i) c).measurable.inv.mul (cψ.pow 2).measurable).aestronglyMeasurable, (hasFiniteIntegral_iff_ofReal nn).2 (L.trans_lt ENNReal.ofReal_lt_top)⟩
  refine ⟨_, ?_, hI J⟩
  --> ⊢ ∫ (x : Cf n), (dd (x i) (A x))⁻¹ * ψ x ^ 2 ≤ 4 * Ki ψ i
  rwa [← ofReal_integral_eq_lintegral_ofReal J nn, ENNReal.ofReal_le_ofReal_iff (by linarith [Ki_nn (ψ := ψ) i])] at L
lemma Gd.coul (G : Gd ψ) (i) (A : Cf n → Space) (c : Continuous A) (h : ∀ x z, A (update x i z) = A x) : Integrable fun x => 1 / ‖x i - A x‖ * ψ x^2 := by
  obtain ⟨v, _, H⟩ := G.hardy i A c h
  --> v : ℝ;  left✝ : v ≤ 4 * Ki ψ i;  H : HI (fun x => (dd (x i) (A x))⁻¹ * ψ x ^ 2) v
  have := G.s.continuous.measurable
  --> this : Measurable ψ
  have := c.measurable
  --> this : Measurable A
  refine (H.add G.N).1.mono' (Measurable.aestronglyMeasurable (by fun_prop)) (ae_of_all _ fun x => ?_)
  --> x : Cf n  ⊢ ‖1 / ‖x i - A x‖ * ψ x ^ 2‖ ≤ (dd (x i) (A x))⁻¹ * ψ x ^ 2 + ψ x ^ 2
  rw [norm_of_nonneg (by positivity), dd, ← inv_pow, one_div]
  --> ⊢ ‖x i - A x‖⁻¹ * ψ x ^ 2 ≤ ‖x i - A x‖⁻¹ ^ 2 * ψ x ^ 2 + ψ x ^ 2
  nlinarith [sq_nonneg ((‖x i - A x‖⁻¹ - 1/2) * ψ x), sq_nonneg (ψ x)]
def Gd.a (G : Gd ψ) (f : SS) (i x) := ip f (G.S i x)
lemma Gd.a_u (G : Gd ψ) (f i x z) : G.a f i (update x i z) = G.a f i x := by simp [Gd.a, ip_ap, Gd.S_ap]
lemma Gd.uL (G : Gd ψ) (f : SS) (i) : MemLp (fun x => f (x i) * G.a f i x) 2 := by
  have c : StronglyMeasurable fun x => G.a f i x := by
    have := G.s.continuous
    --> this : Continuous ψ
    exact StronglyMeasurable.integral_prod_right' (f := fun z : Cf n × Space => f z.2 * ψ (update z.1 i z.2)) (Continuous.stronglyMeasurable (by fun_prop))
  have m : Measurable fun x => f (x i) * G.a f i x := (f.continuous.comp (continuous_apply i)).measurable.mul c.measurable
  rw [memLp_two_iff_integrable_sq m.aestronglyMeasurable, ← (sp_p i).integrable_comp_emb (sp i).measurableEmbedding]
  --> ⊢ Integrable ((fun x => (f (x i) * G.a f i x) ^ 2) ∘ ⇑(sp i)) volume
  refine ((SI2 f).mul_prod ((G.N.sl i).mul (ip f f)).1).mono' ((m.pow_const 2).comp (sp i).measurable).aestronglyMeasurable (ae_of_all _ fun ⟨z, y⟩ => ?_)
  --> x✝ : Space × (Fin n → Space);  z : Space;  y : Fin n → Space
  --> ⊢ ‖… (z, y)‖ ≤ f (z, y).1 ^ 2 * ((ip f) f * Sl i (fun x => ψ x ^ 2) ((sp i) (0, (z, y).2)))
  simp only [Function.comp, sp_i, mul_pow]
  --> ⊢ ‖f z ^ 2 * G.a f i ((sp i) (z, y)) ^ 2‖ ≤ f z ^ 2 * ((ip f) f * Sl i (fun x => ψ x ^ 2) ((sp i) (0, y)))
  rw [norm_of_nonneg (by positivity), ← sp_u i z 0, G.a_u]
  --> ⊢ f z ^ 2 * G.a f i ((sp i) (0, y)) ^ 2 ≤ f z ^ 2 * ((ip f) f * Sl i (fun x => ψ x ^ 2) ((sp i) (0, y)))
  gcongr _ * ?_
  --> ⊢ G.a f i ((sp i) (0, y)) ^ 2 ≤ (ip f) f * Sl i (fun x => ψ x ^ 2) ((sp i) (0, y))
  have := LinearMap.BilinForm.apply_mul_apply_le_of_forall_zero_le ip ip_nn f (G.S i (sp i (0, y)))
  --> this : (ip f) (G.S i ((sp i) (0, y))) * (ip (G.S i ((sp i) (0, y)))) f ≤ (ip f) f * (ip (G.S i ((sp i) (0, y)))) (G.S i ((sp i) (0, y)))
  rwa [ip_c (G.S _ _) f, ← sq, ip_sq (G.S _ _)] at this
def Gd.oc (G : Gd ψ) (f : SS) (i) := ∫ x, f (x i) * G.a f i x * ψ x
lemma Gd.o1 (G : Gd ψ) (f : SS) (i) : HI (fun x => f (x i) * G.a f i x * ψ x) (G.oc f i) := hI ((G.uL f i).integrable_mul G.L2)
lemma Gd.o2 (G : Gd ψ) (f : SS) (i) : HI (fun y => G.a f i (sp i (0, y))^2) (G.oc f i) := ((G.o1 f i).sl i).cg fun y => by
  --> ⊢ G.a f i ((sp i) (0, y)) ^ 2 = Sl i (fun x => f (x i) * G.a f i x * ψ x) ((sp i) (0, y))
  simp only [Sl, G.a_u, Function.update_self, mul_right_comm _ (G.a _ _ _), integral_mul_const, sq]; /-> ⊢ G.a f i ((sp i) (0, y)) * G.a f i ((sp i) (0, y)) = (∫ (a : Space), f a * ψ (update ((sp i) (0, y)) i a)) * G.a f i ((sp i) (0, y)) -/ rfl
lemma Gd.o3 (G : Gd ψ) (f : SS) (i j) (P : i ≠ j → ∀ x, ψ (x ∘ Equiv.swap i j) = -ψ x) :
    HI (fun x => (f (x i) * G.a f i x) * (f (x j) * G.a f j x)) (if i = j then ip f f * G.oc f i else 0) := by
  have I : Integrable fun x => (f (x i) * G.a f i x) * (f (x j) * G.a f j x) := (G.uL f i).integrable_mul (G.uL f j)
  refine ⟨I, ((hI I).sl j).2.symm.trans ?_⟩
  --> ⊢ ∫ (x : Fin n → Space), (fun y => Sl j … ((sp j) (0, y))) x = if i = j then (ip f) f * G.oc f i else 0
  split_ifs with h
  --> h : i = j  ⊢ … = (ip f) f * G.oc f i
  · subst h
    --> P : i ≠ i → ∀ (x : Fin (n + 1) → Space), ψ (x ∘ ⇑(Equiv.swap i i)) = -ψ x
    --> I : Integrable (fun x => f (x i) * G.a f i x * (f (x i) * G.a f i x)) volume
    --> ⊢ ∫ (x : Fin n → Space), (fun y => Sl i (fun x => f (x i) * G.a f i x * (f (x i) * G.a f i x)) ((sp i) (0, y))) x = (ip f) f * G.oc f i
    refine (((G.o2 f i).mul _).cg fun y => ?_).2
    --> y : Fin n → Space  ⊢ … = (ip f) f * G.a f i ((sp i) (0, y)) ^ 2
    simp only [Sl, G.a_u, Function.update_self, mul_mul_mul_comm _ (G.a _ _ _), integral_mul_const, sq]; /-> ⊢ (∫ (a : Space), f a * f a) * (G.a f i ((sp i) (0, y)) * G.a f i ((sp i) (0, y))) = (ip f) f * (G.a f i ((sp i) (0, y)) * G.a f i ((sp i) (0, y))) -/ rfl
  --> h : ¬i = j
  --> ⊢ ∫ (x : Fin n → Space), (fun y => Sl j (fun x => f (x i) * G.a f i x * (f (x j) * G.a f j x)) ((sp j) (0, y))) x = 0
  have Z : ∀ x, ∫ z, f z * G.a f i (update x j z) = 0 := fun x => by
    --> x : Fin (n + 1) → Space  ⊢ ∫ (z : Space), f z * G.a f i (update x j z) = 0
    have c := G.s.continuous
    --> c : Continuous ψ
    obtain ⟨C, hC⟩ := c.bounded_above_of_compact_support G.c
    --> C : ℝ;  hC : ∀ (x : Cf n), ‖ψ x‖ ≤ C
    have := integral_integral_swap (μ := volume) (ν := volume) (f := fun z w => f z * f w * ψ (update (update x j z) i w)) ((f.integrable.mul_prod f.integrable).mul_bdd (Continuous.aestronglyMeasurable (by fun_prop)) (ae_of_all _ fun _ => hC _))
    --> this : ∫ (x_1 : Space) (y : Space), f x_1 * f y * ψ (update (update x j x_1) i y) = ∫ (y : Space) (x_1 : Space), f x_1 * f y * ψ (update (update x j x_1) i y)
    have e : ∀ z w, f z * f w * ψ (update (update x j z) i w) = -(f w * f z * ψ (update (update x j w) i z)) := fun z w => by
      --> z w : Space
      --> ⊢ f z * f w * ψ (update (update x j z) i w) = -(f w * f z * ψ (update (update x j w) i z))
      rw [← mul_neg, ← P h, mul_comm (f z)]; congr 2; funext k
      --> k : Fin (n + 1)  ⊢ update (update x j z) i w k = (update (update x j w) i z ∘ ⇑(Equiv.swap i j)) k
      simp only [Function.comp, Function.update_apply, Equiv.swap_apply_def]; /-> ⊢ (if k = i then w else if k = j then z else x k) = if (if k = i then j else if k = j then i else k) = i then z else if (if k = i then j else if k = j then i else k) = j then w else x (if k = i then j else if k = j then i else k) -/ grind
    conv_rhs at this => enter [2, w, 2, z]; rw [e]
    --> this : … = ∫ (w : Space) (z : Space), -(f w * f z * ψ (update (update x j w) i z))
    simp only [integral_neg, mul_assoc, integral_const_mul] at this
    --> this : ∫ (x_1 : Space), f x_1 * ∫ (a : Space), f a * ψ (update (update x j x_1) i a) = -∫ (x_1 : Space), f x_1 * ∫ (a : Space), f a * ψ (update (update x j x_1) i a)
    simp only [Gd.a, ip_ap, Gd.S_ap]; /-> ⊢ ∫ (z : Space), f z * ∫ (x_1 : Space), f x_1 * ψ (update (update x j z) i x_1) = 0 -/ linarith
  refine integral_eq_zero_of_ae (ae_of_all _ fun y => ?_)
  --> y : Fin n → Space
  --> ⊢ (fun y => Sl j (fun x => f (x i) * G.a f i x * (f (x j) * G.a f j x)) ((sp j) (0, y))) y = 0 y
  simp only [Sl, G.a_u, Function.update_self, Function.update_of_ne h, ← mul_assoc, integral_mul_const]
  --> ⊢ (∫ (a : Space), f ((sp j) (0, y) i) * G.a f i (update ((sp j) (0, y)) j a) * f a) * G.a f j ((sp j) (0, y)) = 0 y
  simp only [mul_assoc, integral_const_mul, mul_comm (G.a _ _ _), Z]; /-> ⊢ f ((sp j) (0, y) i) * (0 * G.a f j ((sp j) (0, y))) = 0 y -/ simp
lemma Gd.o4 (G : Gd ψ) (N : Nm ψ = 1) (f : SS) (s : Finset _) (P : ∀ i ∈ s, ∀ j ∈ s, i ≠ j → ∀ x, ψ (x ∘ Equiv.swap i j) = -ψ x) : ∑ i ∈ s, G.oc f i ≤ ip f f := by
  have H := HI.sum s fun i hi => (HI.sum s fun j hj => G.o3 f i j (P i hi j hj)).cv (b := ip f f * G.oc f i) (by simp [hi])
  --> H : HI (fun x => ∑ i ∈ s, ∑ i_1 ∈ s, f (x i) * G.a f i x * (f (x i_1) * G.a f i_1 x)) (∑ i ∈ s, (ip f) f * G.oc f i)
  simp only [← mul_sum, ← sum_mul] at H
  --> H : HI (fun x => (∑ i ∈ s, f (x i) * G.a f i x) * ∑ i ∈ s, f (x i) * G.a f i x) ((ip f) f * ∑ i ∈ s, G.oc f i)
  have := (((G.N.mul ((∑ i ∈ s, G.oc f i)^2)).add H).sub ((HI.sum s fun i _ => G.o1 f i).mul (2 * ∑ i ∈ s, G.oc f i))).nn fun x => by
    --> x : Cf n
    --> ⊢ 0 ≤ (∑ i ∈ s, G.oc f i) ^ 2 * ψ x ^ 2 + (∑ i ∈ s, f (x i) * G.a f i x) * ∑ i ∈ s, f (x i) * G.a f i x - (2 * ∑ i ∈ s, G.oc f i) * ∑ i ∈ s, f (x i) * G.a f i x * ψ x
    rw [← sum_mul]; /-> ⊢ 0 ≤ … - (2 * ∑ i ∈ s, G.oc f i) * ((∑ i ∈ s, f (x i) * G.a f i x) * ψ x) -/ nlinarith [sq_nonneg ((∑ i ∈ s, G.oc f i) * ψ x - ∑ i ∈ s, f (x i) * G.a f i x)]
  --> this : 0 ≤ (∑ i ∈ s, G.oc f i) ^ 2 * Nm ψ + (ip f) f * ∑ i ∈ s, G.oc f i - (2 * ∑ i ∈ s, G.oc f i) * ∑ i ∈ s, G.oc f i
  rw [N] at this
  --> this : 0 ≤ (∑ i ∈ s, G.oc f i) ^ 2 * 1 + (ip f) f * ∑ i ∈ s, G.oc f i - (2 * ∑ i ∈ s, G.oc f i) * ∑ i ∈ s, G.oc f i
  by_contra! h; /-> h : (ip f) f < ∑ i ∈ s, G.oc f i  ⊢ False -/ nlinarith [ip_nn f]
lemma Gd.fermi (G : Gd ψ) (N : Nm ψ = 1) {u} (P : Pauli u ψ) {V : Space → ℝ} (c : Continuous V) (t s : ℝ) (m) (f : ℕ → SS)
    (H : ∀ h : SS, 0 ≤ t * KK h + (∫ x, V x * h x^2) + s * ip h h + ∑ k ∈ range m, ip (f k) h^2) :
    0 ≤ t * ∑ i, Ki ψ i + ∑ i, mean (fun x => V (x i)) ψ + (n+1) * s + 2 * ∑ k ∈ range m, ip (f k) (f k) := by
  have a := sum_nonneg (s := univ) fun i _ => (((((G.K i).mul t).add ((G.m (f := fun x => V (x i)) (by fun_prop)).sl i)).add ((G.N.sl i).mul s)).add (HI.sum (range m) fun k _ => G.o2 (f k) i)).nn fun y => by
    --> i : Fin (n + 1);  x✝ : i ∈ univ;  y : Fin n → Space
    --> ⊢ 0 ≤ t * KK (G.S i ((sp i) (0, y))) + Sl i (fun x => V (x i) * ψ x ^ 2) ((sp i) (0, y)) + s * Sl i (fun x => ψ x ^ 2) ((sp i) (0, y)) + ∑ i_1 ∈ range m, G.a (f i_1) i ((sp i) (0, y)) ^ 2
    simpa [Sl, Gd.a, ip_sq, Gd.S_ap] using H (G.S i (sp i (0, y)))
  --> a : 0 ≤ ∑ i, (t * Ki ψ i + mean (fun x => V (x i)) ψ + s * Nm ψ + ∑ i_1 ∈ range m, G.oc (f i_1) i)
  have b : ∑ i, ∑ k ∈ range m, G.oc (f k) i ≤ 2 * ∑ k ∈ range m, ip (f k) (f k) := by
    rw [sum_comm, mul_sum]; gcongr with k
    --> k : ℕ;  a✝ : k ∈ range m  ⊢ ∑ x, G.oc (f k) x ≤ 2 * (ip (f k)) (f k)
    rw [← sum_filter_add_sum_filter_not _ (fun i : Fin _ => i.val < u), two_mul]
    --> ⊢ ∑ x with ↑x < u, G.oc (f k) x + ∑ x with ¬↑x < u, G.oc (f k) x ≤ (ip (f k)) (f k) + (ip (f k)) (f k)
    apply add_le_add <;> refine G.o4 N _ _ fun i hi j hj h => P i j h ?_ <;> simp at hi hj <;> omega
  simp [sum_add_distrib, ← mul_sum, N] at a; /-> a : 0 ≤ t * ∑ i, Ki ψ i + ∑ x, mean (fun x_1 => V (x_1 x)) ψ + (↑n + 1) * s + ∑ x, ∑ i ∈ range m, G.oc (f i) x -/ linarith
lemma cutoff (s : ContDiff ℝ ∞ ψ) {u} (P : Pauli u ψ) (I : Integrable fun x => ψ x^2) (J : ∀ i k, Integrable fun x => dN ψ i k x^2) {V : Cf n → ℝ} (K : Integrable fun x => V x * ψ x^2) (t E : ℝ)
    (H : ∀ φ, Gd φ → Pauli u φ → Nm φ = 1 → E ≤ t * ∑ i, Ki φ i + mean V φ) (p : 0 < Nm ψ) : E * Nm ψ ≤ t * ∑ i, Ki ψ i + mean V ψ := by
  have H' : ∀ φ, Gd φ → Pauli u φ → 0 < Nm φ → E * Nm φ ≤ t * ∑ i, Ki φ i + mean V φ := fun φ G P p => by
    --> φ : Cf n → ℝ;  G : Gd φ;  P : Pauli u φ;  p : 0 < Nm φ  ⊢ E * Nm φ ≤ t * ∑ i, Ki φ i + mean V φ
    obtain ⟨c, hc⟩ : ∃ c : ℝ, c^2 = (Nm φ)⁻¹ := ⟨_, sq_sqrt (by positivity)⟩
    have e : ∀ f : Cf n → ℝ, Nm (fun x => c * f x) = c^2 * Nm f := fun f => by simp only [Nm, mul_pow, integral_const_mul]
    have d : ∀ i k, dN (fun x => c * φ x) i k = fun x => c * dN φ i k x := fun i k => by ext x; /-> i : Fin (n + 1);  k : Fin 3;  x : Cf n  ⊢ dN (fun x => c * φ x) i k x = c * dN φ i k x -/ simp [dN, fderiv_const_mul (G.s.differentiable (by simp) x)]
    have := H (fun x => c * φ x) ⟨contDiff_const.mul G.s, G.c.mul_left⟩ (fun i j a b x => by simp [P i j a b]) (by rw [e, hc, inv_mul_cancel₀ p.ne'])
    --> this : E ≤ t * ∑ i, Ki (fun x => c * φ x) i + mean V fun x => c * φ x
    simp only [Ki, d, e, ← mul_sum, mean, mul_pow, mul_left_comm _ (c^2), integral_const_mul] at this ⊢
    --> this : E ≤ c ^ 2 * (t * ∑ i, ∑ i_1, Nm (dN φ i i_1)) + c ^ 2 * ∫ (a : Fin (n + 1) → Space), V a * φ a ^ 2
    --> ⊢ E * Nm φ ≤ t * ∑ i, ∑ k, Nm (dN φ i k) + ∫ (x : Fin (n + 1) → Space), V x * φ x ^ 2
    rwa [← mul_add, hc, le_inv_mul_iff₀' p] at this
  obtain ⟨z, G, z0, zs⟩ : ∃ z : Cf n → ℝ, Gd z ∧ z 0 = 1 ∧ ∀ x (σ : Equiv.Perm _), z (x ∘ σ) = z x := by
    let b : ContDiffBump (0 : Space) := default
    refine ⟨fun x => ∏ i, b (x i), ⟨contDiff_prod fun i _ => b.contDiff.comp (contDiff_apply _ _ i), .intro (isCompact_univ_pi fun _ => b.hasCompactSupport) fun x hx => ?_⟩, ?_, fun x σ => Equiv.prod_comp σ fun i => b (x i)⟩
    --> x : Cf n;  hx : x ∉ Set.univ.pi fun x => tsupport ↑b  ⊢ ∏ i, ↑b (x i) = 0
    · simp only [Set.mem_univ_pi, not_forall] at hx; obtain ⟨i, hi⟩ := hx
      --> i : Fin (n + 1);  hi : x i ∉ tsupport ↑b
      exact prod_eq_zero (mem_univ i) (image_eq_zero_of_notMem_tsupport hi)
    --> ⊢ (fun x => ∏ i, ↑b (x i)) 0 = 1
    · simp [b.one_of_mem_closedBall (Metric.mem_closedBall_self b.rIn_pos.le)]
  --> z : Cf n → ℝ;  G : Gd z;  z0 : z 0 = 1
  --> zs : ∀ (x : Fin (n + 1) → Space) (σ : Equiv.Perm (Fin (n + 1))), z (x ∘ ⇑σ) = z x
  have T : ∀ {a b F : Cf n → ℝ}, Continuous a ∧ HasCompactSupport a → Continuous b ∧ HasCompactSupport b → Integrable F → ∃ c : ℝ → ℝ, Continuous c ∧ ∀ e : ℝ, HI (fun x => a (e • x) * b (e • x) * F x) (c e) := by
    rintro a b F ⟨ca, ha⟩ ⟨cb, -⟩ I
    --> a b F : Cf n → ℝ;  ca : Continuous a;  ha : HasCompactSupport a;  cb : Continuous b
    --> I : Integrable F volume
    obtain ⟨C, hC⟩ := (ca.mul cb).bounded_above_of_compact_support ha.mul_right
    --> C : ℝ;  hC : ∀ (x : Cf n), ‖(a * b) x‖ ≤ C
    have : ∀ e : ℝ, Integrable fun x => a (e • x) * b (e • x) * F x := fun e => I.bdd_mul (Continuous.aestronglyMeasurable (by fun_prop)) (ae_of_all _ fun _ => hC _)
    exact ⟨_, continuous_of_dominated (fun e => (this e).1) (fun e => ae_of_all _ fun x => by rw [norm_mul]; exact mul_le_mul_of_nonneg_right (hC _) (norm_nonneg _)) (I.norm.const_mul C) (ae_of_all _ fun x => by fun_prop), fun e => hI (this e)⟩
  let φ := fun (e : ℝ) x => z (e • x) * ψ x
  have Z := And.intro G.s.continuous G.c
  --> Z : Continuous z ∧ HasCompactSupport z
  have c1 : Continuous fun e => Nm (φ e) := by
    obtain ⟨c, a, b⟩ := T Z Z I
    --> c : ℝ → ℝ;  a : Continuous c;  b : ∀ (e : ℝ), HI (fun x => z (e • x) * z (e • x) * ψ x ^ 2) (c e)
    exact a.congr fun e => ((b e).cg fun x => by simp only [φ]; ring).2.symm
  have c2 : Continuous fun e => mean V (φ e) := by
    obtain ⟨c, a, b⟩ := T Z Z K
    --> c : ℝ → ℝ;  a : Continuous c
    --> b : ∀ (e : ℝ), HI (fun x => z (e • x) * z (e • x) * (V x * ψ x ^ 2)) (c e)
    exact a.congr fun e => ((b e).cg fun x => by simp only [φ]; ring).2.symm
  have c3 : ∀ i, Continuous fun e => Ki (φ e) i := fun i => continuous_finsetSum _ fun k _ => by
    --> i : Fin (n + 1);  k : Fin 3;  x✝ : k ∈ univ  ⊢ Continuous fun e => Nm (dN (φ e) i k)
    have D : _ ∧ HasCompactSupport (dN z i k) := ⟨dN_c G.s i k, G.c.fderiv_apply ℝ _⟩
    --> D : Continuous (dN z i k) ∧ HasCompactSupport (dN z i k)
    obtain ⟨c, a, b⟩ := T Z Z (J i k)
    --> c : ℝ → ℝ;  a : Continuous c
    --> b : ∀ (e : ℝ), HI (fun x => z (e • x) * z (e • x) * dN ψ i k x ^ 2) (c e)
    obtain ⟨c', a', b'⟩ := T D D I
    --> c' : ℝ → ℝ;  a' : Continuous c'
    --> b' : ∀ (e : ℝ), HI (fun x => dN z i k (e • x) * dN z i k (e • x) * ψ x ^ 2) (c' e)
    obtain ⟨c'', a'', b''⟩ := T Z D (((memLp_two_iff_integrable_sq s.continuous.aestronglyMeasurable).2 I).integrable_mul ((memLp_two_iff_integrable_sq (dN_c s i k).aestronglyMeasurable).2 (J i k)))
    --> c'' : ℝ → ℝ;  a'' : Continuous c''
    --> b'' : ∀ (e : ℝ), HI (fun x => z (e • x) * dN z i k (e • x) * (ψ * dN ψ i k) x) (c'' e)
    refine Continuous.congr (f := fun e => c e + e^2 * c' e + 2*e * c'' e) (by fun_prop) fun e => ((((b e).add ((b' e).mul _)).add ((b'' e).mul _)).cg fun x => ?_).2.symm
    --> e : ℝ;  x : Cf n
    --> ⊢ dN (φ e) i k x ^ 2 = z (e • x) * z (e • x) * dN ψ i k x ^ 2 + e ^ 2 * (dN z i k (e • x) * dN z i k (e • x) * ψ x ^ 2) + 2 * e * (z (e • x) * dN z i k (e • x) * (ψ * dN ψ i k) x)
    have : HasFDerivAt (φ e) _ x := ((G.s.differentiable (by simp) _).hasFDerivAt.comp x ((hasFDerivAt_id x).const_smul e)).mul (s.differentiable (by simp) x).hasFDerivAt
    --> this : HasFDerivAt (φ e) ((z ∘ (e • id)) x • fderiv ℝ ψ x + ψ x • fderiv ℝ z ((e • id) x) ∘SL (e • ContinuousLinearMap.id ℝ (Cf n))) x
    simp [dN, this.fderiv]; /-> ⊢ (z (e • x) * (fderiv ℝ ψ x) (Pi.single i (ee k)) + ψ x * (e * (fderiv ℝ z (e • x)) (Pi.single i (ee k)))) ^ 2 = z (e • x) * z (e • x) * (fderiv ℝ ψ x) (Pi.single i (ee k)) ^ 2 + e ^ 2 * ((fderiv ℝ z (e • x)) (Pi.single i (ee k)) * (fderiv ℝ z (e • x)) (Pi.single i (ee k)) * ψ x ^ 2) + 2 * e * (z (e • x) * (fderiv ℝ z (e • x)) (Pi.single i (ee k)) * (ψ x * (fderiv ℝ ψ x) (Pi.single i (ee k)))) -/ ring
  have e0 : φ 0 = ψ := by simp [φ, z0]
  rw [← e0] at p ⊢
  --> p : 0 < Nm (φ 0)  ⊢ E * Nm (φ 0) ≤ t * ∑ i, Ki (φ 0) i + mean V (φ 0)
  have l : nhdsWithin (0:ℝ) {0}ᶜ ≤ nhds 0 := nhdsWithin_le_nhds
  refine le_of_tendsto_of_tendsto (((c1.tendsto 0).const_mul E).mono_left l) ((((tendsto_finsetSum _ fun i _ => (c3 i).tendsto 0).const_mul t).add (c2.tendsto 0)).mono_left l) ?_
  --> ⊢ (fun x => E * Nm (φ x)) ≤ᶠ[nhdsWithin 0 {0}ᶜ] fun x => t * ∑ c, Ki (φ x) c + mean V (φ x)
  filter_upwards [self_mem_nhdsWithin, ((c1.tendsto 0).mono_left l).eventually_const_lt p] with e a b
  --> e : ℝ;  a : e ∈ {0}ᶜ;  b : 0 < Nm (φ e)  ⊢ E * Nm (φ e) ≤ t * ∑ c, Ki (φ e) c + mean V (φ e)
  refine H' _ ⟨(G.s.comp (contDiff_const_smul e)).mul s, (G.c.comp_smul a).mul_right⟩ (fun i j a b x => ?_) b
  --> i j : Fin (n + 1);  a : i ≠ j;  b : ↑i < u ↔ ↑j < u;  x : Fin (n + 1) → Space
  --> ⊢ φ e (x ∘ ⇑(Equiv.swap i j)) = -φ e x
  simp only [φ, P i j a b, mul_neg]; rw [← zs (e • x) (Equiv.swap i j)]; /-> ⊢ -(z (e • x ∘ ⇑(Equiv.swap i j)) * ψ x) = -(z ((e • x) ∘ ⇑(Equiv.swap i j)) * ψ x) -/ rfl
lemma pairs (f : Fin (n+1) → Fin (n+1) → ℝ) (h : ∀ i j, f i j = f j i) : ∑ i, ∑ j, f i j = 2 * ∑ i, ∑ j ∈ Iio i, f i j + ∑ i, f i i := …  -- left out, as it's much like another proof

section
open Equiv
open Classical in
def sg (u : ℕ) (σ : Perm (Fin (n+1))) : ℝ := if ∀ k, ((σ k).val < u ↔ k.val < u) then ((Perm.sign σ : ℤ) : ℝ) else 0
variable {u : ℕ} {σ τ : Perm (Fin (n+1))} {i j : Fin (n+1)}
lemma sg_ne (h : sg u σ ≠ 0) : ∀ k, ((σ k).val < u ↔ k.val < u) := by by_contra c; /-> c : ¬∀ (k : Fin (n + 1)), ↑(σ k) < u ↔ ↑k < u  ⊢ False -/ exact h (if_neg c)
lemma sg_sw (h : i ≠ j) (e : i.val < u ↔ j.val < u) : sg u (σ * swap i j) = - sg u σ := by
  have : (∀ k, (((σ * swap i j) k).val < u ↔ k.val < u)) ↔ ∀ k, ((σ k).val < u ↔ k.val < u) := by
    constructor <;> intro H k <;> have := H (swap i j k) <;> simp only [Perm.mul_apply, swap_apply_self] at * <;> rw [this, swap_apply_def] <;> grind
  unfold sg; simp only [this]; /-> ⊢ (if ∀ (k : Fin (n + 1)), ↑(σ k) < u ↔ ↑k < u then ↑↑(Perm.sign (σ * swap i j)) else 0) = -if ∀ (k : Fin (n + 1)), ↑(σ k) < u ↔ ↑k < u then ↑↑(Perm.sign σ) else 0 -/ split_ifs <;> simp [h]
def Zs (n u : ℕ) := ∑ σ : Perm (Fin (n+1)), sg u σ^2
lemma Zs_pos : 0 < Zs n u := sum_pos' (fun _ _ => sq_nonneg _) ⟨1, mem_univ _, by simp [sg]⟩
variable (u) (φ : Fin (n+1) → SS)
def SL (x : Cf n) := ∑ σ, sg u σ * ∏ k, φ (σ k) (x k)
def SM (i : Fin (n+1)) (α : Fin (n+1) → SS) (x : Cf n) := ∑ σ, sg u σ * (α (σ i) (x i) * ∏ k ∈ univ.erase i, φ (σ k) (x k))
lemma SM_eq (i x) : SM u φ i φ x = SL u φ x := sum_congr rfl fun σ _ => by rw [mul_prod_erase _ (fun k => φ (σ k) (x k)) (mem_univ i)]
lemma SL_s : ContDiff ℝ ∞ (SL u φ) := ContDiff.sum fun _ _ => contDiff_const.mul (contDiff_prod fun k _ => ((φ _).smooth _).comp (contDiff_apply _ _ k))
lemma SL_p : Pauli u (SL u φ) := fun i j h e x => by
  --> ⊢ SL u φ (x ∘ ⇑(swap i j)) = -SL u φ x
  rw [SL, SL, ← sum_neg_distrib, ← Equiv.sum_comp (Equiv.mulRight (swap i j))]
  --> ⊢ ∑ i_1, sg u ((Equiv.mulRight (swap i j)) i_1) * ∏ k, (φ (((Equiv.mulRight (swap i j)) i_1) k)) ((x ∘ ⇑(swap i j)) k) = ∑ x_1, -(sg u x_1 * ∏ k, (φ (x_1 k)) (x k))
  refine sum_congr rfl fun σ _ => ?_
  --> σ : Perm (Fin (n + 1));  x✝ : σ ∈ univ
  --> ⊢ sg u ((Equiv.mulRight (swap i j)) σ) * ∏ k, (φ (((Equiv.mulRight (swap i j)) σ) k)) ((x ∘ ⇑(swap i j)) k) = -(sg u σ * ∏ k, (φ (σ k)) (x k))
  simp only [coe_mulRight, sg_sw h e, neg_mul]; congr 2
  --> ⊢ ∏ k, (φ ((σ * swap i j) k)) ((x ∘ ⇑(swap i j)) k) = ∏ k, (φ (σ k)) (x k)
  exact Equiv.prod_comp (swap i j) fun k => φ (σ k) (x k)
lemma pr_u (F : Fin (n+1) → Space → ℝ) {s : Finset _} (h : i ∉ s) (x : Cf n) (z) : ∏ k ∈ s, F k (update x i z k) = ∏ k ∈ s, F k (x k) :=
  prod_congr rfl fun k hk => by rw [Function.update_of_ne (by grind)]
lemma SL_d (i k x) : dN (SL u φ) i k x = SM u φ i (fun a => DD k (φ a)) x := by
  have := dN_u (SL_s u φ) i k x (x i)
  --> this : dN (SL u φ) i k (update x i (x i)) = (fderiv ℝ (fun z => SL u φ (update x i z)) (x i)) (ee k)
  rw [Function.update_eq_self] at this
  --> this : dN (SL u φ) i k x = (fderiv ℝ (fun z => SL u φ (update x i z)) (x i)) (ee k)
  have e : (fun z => SL u φ (update x i z)) = ⇑(∑ σ, (sg u σ * ∏ k ∈ univ.erase i, φ (σ k) (x k)) • φ (σ i)) := by
    ext z; rw [← SM_eq u φ i, SS_sum]; refine sum_congr rfl fun σ _ => ?_
    --> z : Space;  σ : Perm (Fin (n + 1));  x✝ : σ ∈ univ
    --> ⊢ sg u σ * ((φ (σ i)) (update x i z i) * ∏ k ∈ univ.erase i, (φ (σ k)) (update x i z k)) = (… • φ (σ i)) z
    rw [pr_u (fun k => φ (σ k)) (by simp)]; simp; /-> ⊢ sg u σ * ((φ (σ i)) z * ∏ k ∈ univ.erase i, (φ (σ k)) (x k)) = … * (φ (σ i)) z -/ ring
  rw [this, e, ← DD_ap, map_sum, SS_sum]; /-> ⊢ ∑ i_1, ((DD k) ((sg u i_1 * ∏ k ∈ univ.erase i, (φ (i_1 k)) (x k)) • φ (i_1 i))) (x i) = SM u φ i (fun a => (DD k) (φ a)) x -/ exact sum_congr rfl fun σ _ => by simp; /-> σ : Perm (Fin (n + 1));  x✝ : σ ∈ univ  ⊢ (sg u σ * ∏ k ∈ univ.erase i, (φ (σ k)) (x k)) * ((DD k) (φ (σ i))) (x i) = sg u σ * (((DD k) (φ (σ i))) (x i) * ∏ k ∈ univ.erase i, (φ (σ k)) (x k)) -/ ring
lemma prH {F : Fin (n+1) → Space → ℝ} {v : Fin (n+1) → ℝ} (H : ∀ k, HI (F k) (v k)) : HI (fun x : Cf n => ∏ k, F k (x k)) (∏ k, v k) :=
  ⟨Integrable.fintype_prod fun k => (H k).1, by rw [integral_fintype_prod_volume_eq_prod]; /-> ⊢ ∏ i, ∫ (x : Space), F i x = ∏ k, v k -/ exact prod_congr rfl fun k _ => (H k).2⟩
lemma prH1 {F : Fin (n+1) → Space → ℝ} {v : Fin (n+1) → ℝ} (H : ∀ k, HI (F k) (v k)) (i) {f : Space → ℝ} {a} (K : HI f a) : HI (fun x : Cf n => f (x i) * ∏ k ∈ univ.erase i, F k (x k)) (a * ∏ k ∈ univ.erase i, v k) := by
  refine (prH (F := fun k => if k = i then f else F k) (v := fun k => if k = i then a else v k) fun k => by split_ifs; exacts [K, H k]).c (fun x => ?_) ?_ <;>
  (rw [← mul_prod_erase _ _ (mem_univ i), if_pos rfl]; congr 1; exact prod_congr rfl fun k hk => by rw [if_neg (ne_of_mem_erase hk)])
lemma prH2 {a} (ha : 0 ≤ a) (F : Fin (n+1) → XX) (h : j ≠ i) : HI (fun x : Cf n => ga a (x i) (x j) * ∏ k, (F k).1 (x k)) (Wb a (F i) (F j) * ∏ k ∈ (univ.erase i).erase j, ∫ z, (F k).1 z) := by
  have I : Integrable fun x : Cf n => ga a (x i) (x j) * ∏ k, (F k).1 (x k) := (prH fun k => hI (F k).2.1).1.bdd_mul (Continuous.aestronglyMeasurable (by fun_prop)) (ae_of_all _ fun _ => ga_le ha _ _)
  obtain ⟨g, hg⟩ : ∃ g : Space → ℝ, HI g 1 := ⟨_, ((ga_H one_pos 0).mul (vol 1)⁻¹).cv (inv_mul_cancel₀ (vol_pos one_pos).ne').symm⟩
  have K := prH1 (F := fun k z => if k = j then g z else (F k).1 z) (v := fun k => if k = j then 1 else ∫ z, (F k).1 z) (fun k => by split_ifs; exacts [hg, hI (F k).2.1]) i (Wb_H ha (F i) (F j))
  --> K : HI (fun x => (↑(F i) (x i) * ∫ (y : Space), ga a (x i) y * ↑(F j) y) * ∏ k ∈ univ.erase i, if k = j then g (x k) else ↑(F k) (x k)) (((Wb a) (F i)) (F j) * ∏ k ∈ univ.erase i, if k = j then 1 else ∫ (z : Space), ↑(F k) z)
  have m : j ∈ univ.erase i := by simpa
  have e : ∀ p q : Fin (n+1) → ℝ, ∏ k ∈ univ.erase i, (if k = j then p k else q k) = p j * ∏ k ∈ (univ.erase i).erase j, q k := fun p q => by
    --> p q : Fin (n + 1) → ℝ
    --> ⊢ (∏ k ∈ univ.erase i, if k = j then p k else q k) = p j * ∏ k ∈ (univ.erase i).erase j, q k
    rw [← mul_prod_erase _ _ m, if_pos rfl]; congr 1; /-> ⊢ (∏ x ∈ (univ.erase i).erase j, if x = j then p x else q x) = ∏ k ∈ (univ.erase i).erase j, q k -/ exact prod_congr rfl fun k hk => if_neg (ne_of_mem_erase hk)
  simp only [e, one_mul] at K
  --> K : HI (fun x => … * (g (x j) * ∏ k ∈ (univ.erase i).erase j, ↑(F k) (x k))) (((Wb a) (F i)) (F j) * ∏ k ∈ (univ.erase i).erase j, ∫ (z : Space), ↑(F k) z)
  refine ⟨I, ((hI I).sl j).2.symm.trans ((K.sl j).cg fun y => ?_).2⟩
  --> y : Fin n → Space
  --> ⊢ Sl j … ((sp j) (0, y)) = Sl j (fun x => (↑(F i) (x i) * ∫ (y : Space), ga a (x i) y * ↑(F j) y) * (g (x j) * ∏ k ∈ (univ.erase i).erase j, ↑(F k) (x k))) ((sp j) (0, y))
  simp only [Sl, ← mul_prod_erase _ _ (mem_univ i), ← mul_prod_erase _ _ m, pr_u (fun k => (F k).1) (notMem_erase j _), Function.update_self, Function.update_of_ne h.symm]
  --> ⊢ ∫ (z : Space), ga a ((sp j) (0, y) i) z * (↑(F i) ((sp j) (0, y) i) * (↑(F j) z * ∏ k ∈ (univ.erase i).erase j, ↑(F k) ((sp j) (0, y) k))) = ∫ (z : Space), (↑(F i) ((sp j) (0, y) i) * ∫ (y_1 : Space), ga a ((sp j) (0, y) i) y_1 * ↑(F j) y_1) * (g z * ∏ k ∈ (univ.erase i).erase j, ↑(F k) ((sp j) (0, y) k))
  rw [integral_const_mul, integral_mul_const, hg.2, ← integral_const_mul, ← integral_mul_const]
  --> ⊢ … = ∫ (a_1 : Space), ↑(F i) ((sp j) (0, y) i) * (ga a ((sp j) (0, y) i) a_1 * ↑(F j) a_1) * (1 * …)
  congr 1; ext z; /-> z : Space  ⊢ … = ↑(F i) ((sp j) (0, y) i) * (ga a ((sp j) (0, y) i) z * ↑(F j) z) * … -/ ring
def ON := ∀ a b : Fin (n+1), (a.val < u ↔ b.val < u) → ip (φ a) (φ b) = if a = b then 1 else 0
variable {u φ}
lemma ON.z (O : ON u φ) {s : Finset _} {c : ℝ} (h : ¬ ∀ k ∈ s, τ k = σ k) : sg u σ * sg u τ * (c * ∏ k ∈ s, ip (φ (σ k)) (φ (τ k))) = 0 := by
  by_cases a : sg u σ = 0; /-> a : sg u σ = 0 -/ simp [a]
  --> a : ¬sg u σ = 0
  by_cases b : sg u τ = 0; /-> b : sg u τ = 0 -/ simp [b]
  --> b : ¬sg u τ = 0
  push Not at h; obtain ⟨k, m, h⟩ := h
  --> k : Fin (n + 1);  m : k ∈ s;  h : τ k ≠ σ k
  rw [prod_eq_zero m (by rw [O _ _ ((sg_ne a k).trans (sg_ne b k).symm), if_neg h.symm])]; /-> ⊢ sg u σ * sg u τ * (c * 0) = 0 -/ simp
lemma ON.o (O : ON u φ) (a) : ip (φ a) (φ a) = 1 := by simp [O a a Iff.rfl]
lemma ON.one (O : ON u φ) (i) (α β) : HI (fun x => SM u φ i α x * SM u φ i β x) (∑ σ, sg u σ^2 * ip (α (σ i)) (β (σ i))) := by
  refine (HI.sum univ fun (σ : Perm _) _ => HI.sum univ fun (τ : Perm _) _ => (prH1 (fun k => ip_H (φ (σ k)) (φ (τ k))) i (ip_H (α (σ i)) (β (τ i)))).mul (sg u σ * sg u τ)).c (fun x => ?_) (sum_congr rfl fun σ _ => ?_)
  --> x : Cf n
  --> ⊢ SM u φ i α x * SM u φ i β x = ∑ i_1, ∑ i_2, sg u i_1 * sg u i_2 * ((α (i_1 i)) (x i) * (β (i_2 i)) (x i) * ∏ k ∈ univ.erase i, (φ (i_1 k)) (x k) * (φ (i_2 k)) (x k))
  · rw [SM, SM, sum_mul_sum]; refine sum_congr rfl fun _ _ => sum_congr rfl fun _ _ => ?_
    --> x✝³ : Perm (Fin (n + 1));  x✝² : x✝³ ∈ univ;  x✝¹ : Perm (Fin (n + 1));  x✝ : x✝¹ ∈ univ
    --> ⊢ sg u x✝³ * ((α (x✝³ i)) (x i) * ∏ k ∈ univ.erase i, (φ (x✝³ k)) (x k)) * (sg u x✝¹ * ((β (x✝¹ i)) (x i) * ∏ k ∈ univ.erase i, (φ (x✝¹ k)) (x k))) = sg u x✝³ * sg u x✝¹ * ((α (x✝³ i)) (x i) * (β (x✝¹ i)) (x i) * ∏ k ∈ univ.erase i, (φ (x✝³ k)) (x k) * (φ (x✝¹ k)) (x k))
    rw [prod_mul_distrib]; /-> ⊢ … = sg u x✝³ * sg u x✝¹ * (… * ((∏ x_1 ∈ univ.erase i, (φ (x✝³ x_1)) (x x_1)) * ∏ x_1 ∈ univ.erase i, (φ (x✝¹ x_1)) (x x_1))) -/ ring
  --> σ : Perm (Fin (n + 1));  x✝ : σ ∈ univ
  --> ⊢ … = ∑ i_1, sg u σ * sg u i_1 * ((ip (α (σ i))) (β (i_1 i)) * ∏ k ∈ univ.erase i, (ip (φ (σ k))) (φ (i_1 k)))
  rw [Fintype.sum_eq_single σ]; /-> ⊢ … = sg u σ * sg u σ * ((ip (α (σ i))) (β (σ i)) * ∏ k ∈ univ.erase i, (ip (φ (σ k))) (φ (σ k))) -/ simp [O.o, sq]
  --> ⊢ ∀ (x : Perm (Fin (n + 1))), x ≠ σ → sg u σ * sg u x * ((ip (α (σ i))) (β (x i)) * ∏ k ∈ univ.erase i, (ip (φ (σ k))) (φ (x k))) = 0
  refine fun τ h => O.z fun H => h (Equiv.ext fun k => ?_)
  --> τ : Perm (Fin (n + 1));  h : τ ≠ σ;  H : ∀ k ∈ univ.erase i, τ k = σ k;  k : Fin (n + 1)  ⊢ τ k = σ k
  simp at H
  --> H : ∀ (k : Fin (n + 1)), ¬k = i → τ k = σ k
  obtain ⟨m, hm⟩ := τ.surjective (σ i)
  --> m : Fin (n + 1);  hm : τ m = σ i
  have := σ.injective.eq_iff (a := m) (b := i)
  --> this : σ m = σ i ↔ m = i
  grind
def mX (f h : SS) : XX := toX (mS f h)
lemma mX_ap (f h x) : (mX f h).1 x = f x * h x := mS_ap f.hasTemperateGrowth _ _
lemma mX_c (f h) : mX f h = mX h f := by ext x; /-> x : Space  ⊢ ↑(mX f h) x = ↑(mX h f) x -/ simp [mX_ap, mul_comm]
def JK (u : ℕ) (φ : Fin (n+1) → SS) (a : ℝ) (i j : Fin (n+1)) := Wb a (mX (φ i) (φ i)) (mX (φ j) (φ j)) - if (i.val < u ↔ j.val < u) then Wb a (mX (φ i) (φ j)) (mX (φ i) (φ j)) else 0
lemma ON.two (O : ON u φ) {a} (ha : 0 ≤ a) (h : j ≠ i) : HI (fun x => ga a (x i) (x j) * SL u φ x^2) (∑ σ, sg u σ^2 * JK u φ a (σ i) (σ j)) := by
  refine (HI.sum univ fun (σ : Perm _) _ => HI.sum univ fun (τ : Perm _) _ => (prH2 ha (fun k => mX (φ (σ k)) (φ (τ k))) h).mul (sg u σ * sg u τ)).c (fun x => ?_) (sum_congr rfl fun σ _ => ?_)
  --> x : Cf n
  --> ⊢ ga a (x i) (x j) * SL u φ x ^ 2 = ∑ i_1, ∑ i_2, sg u i_1 * sg u i_2 * (ga a (x i) (x j) * ∏ k, ↑(mX (φ (i_1 k)) (φ (i_2 k))) (x k))
  · rw [sq, SL, sum_mul_sum]; simp only [mul_sum]; refine sum_congr rfl fun _ _ => sum_congr rfl fun _ _ => ?_
    --> x✝³ : Perm (Fin (n + 1));  x✝² : x✝³ ∈ univ;  x✝¹ : Perm (Fin (n + 1));  x✝ : x✝¹ ∈ univ
    --> ⊢ ga a (x i) (x j) * ((sg u x✝³ * ∏ k, (φ (x✝³ k)) (x k)) * (sg u x✝¹ * ∏ k, (φ (x✝¹ k)) (x k))) = sg u x✝³ * sg u x✝¹ * (ga a (x i) (x j) * ∏ k, ↑(mX (φ (x✝³ k)) (φ (x✝¹ k))) (x k))
    simp only [mX_ap, prod_mul_distrib]; /-> ⊢ … = sg u x✝³ * sg u x✝¹ * (ga a (x i) (x j) * ((∏ k, (φ (x✝³ k)) (x k)) * ∏ k, (φ (x✝¹ k)) (x k))) -/ ring
  --> σ : Perm (Fin (n + 1));  x✝ : σ ∈ univ
  --> ⊢ sg u σ ^ 2 * JK u φ a (σ i) (σ j) = ∑ i_1, sg u σ * sg u i_1 * (((Wb a) (mX (φ (σ i)) (φ (i_1 i)))) (mX (φ (σ j)) (φ (i_1 j))) * ∏ k ∈ (univ.erase i).erase j, ∫ (z : Space), ↑(mX (φ (σ k)) (φ (i_1 k))) z)
  simp only [mX_ap, ← ip_ap]
  --> ⊢ sg u σ ^ 2 * JK u φ a (σ i) (σ j) = ∑ x, sg u σ * sg u x * (((Wb a) (mX (φ (σ i)) (φ (x i)))) (mX (φ (σ j)) (φ (x j))) * ∏ k ∈ (univ.erase i).erase j, (ip (φ (σ k))) (φ (x k)))
  by_cases z : sg u σ = 0; /-> z : sg u σ = 0 -/ simp [z]
  --> z : ¬sg u σ = 0
  rw [Fintype.sum_eq_add σ (σ * swap i j) (by simp [h.symm]), prod_eq_one fun _ _ => O.o _, prod_eq_one]
  --> ⊢ sg u σ ^ 2 * JK u φ a (σ i) (σ j) = sg u σ * sg u σ * (((Wb a) (mX (φ (σ i)) (φ (σ i)))) (mX (φ (σ j)) (φ (σ j))) * 1) + sg u σ * sg u (σ * swap i j) * (((Wb a) (mX (φ (σ i)) (φ ((σ * swap i j) i)))) (mX (φ (σ j)) (φ ((σ * swap i j) j))) * 1)
  · simp only [JK, sg_ne z, Perm.mul_apply, swap_apply_left, swap_apply_right, mX_c (φ (σ j)) (φ (σ i))]
    --> ⊢ sg u σ ^ 2 * (… - if ↑i < u ↔ ↑j < u then ((Wb a) (mX (φ (σ i)) (φ (σ j)))) (mX (φ (σ i)) (φ (σ j))) else 0) = sg u σ * sg u σ * (((Wb a) (mX (φ (σ i)) (φ (σ i)))) (mX (φ (σ j)) (φ (σ j))) * 1) + sg u σ * sg u (σ * swap i j) * (((Wb a) (mX (φ (σ i)) (φ (σ j)))) (mX (φ (σ i)) (φ (σ j))) * 1)
    split_ifs with e
    --> e : ↑i < u ↔ ↑j < u  ⊢ sg u σ ^ 2 * (… - …) = …
    · rw [sg_sw h.symm e]; /-> ⊢ … = … + sg u σ * -sg u σ * … -/ ring
    --> e : ¬(↑i < u ↔ ↑j < u)  ⊢ sg u σ ^ 2 * (… - 0) = …
    have : sg u (σ * swap i j) = 0 := by
      by_contra c; /-> c : ¬sg u (σ * swap i j) = 0  ⊢ False -/ exact e (by simpa [sg_ne z] using sg_ne c j)
    rw [this]; /-> ⊢ … = … + sg u σ * 0 * … -/ ring
  --> ⊢ ∀ x ∈ (univ.erase i).erase j, (ip (φ (σ x))) (φ ((σ * swap i j) x)) = 1
  · intro k hk; simp at hk; /-> k : Fin (n + 1);  hk : ¬k = j ∧ ¬k = i  ⊢ (ip (φ (σ k))) (φ ((σ * swap i j) k)) = 1 -/ simp [swap_apply_of_ne_of_ne hk.2 hk.1, O.o]
  --> ⊢ ∀ (x : Perm (Fin (n + 1))), x ≠ σ ∧ x ≠ σ * swap i j → … = 0
  refine fun τ ⟨h1, h2⟩ => O.z fun H => ?_
  --> τ : Perm (Fin (n + 1));  x✝ : τ ≠ σ ∧ τ ≠ σ * swap i j;  h1 : τ ≠ σ;  h2 : τ ≠ σ * swap i j
  --> H : ∀ k ∈ (univ.erase i).erase j, τ k = σ k  ⊢ False
  simp at H
  --> H : ∀ (k : Fin (n + 1)), ¬k = j → ¬k = i → τ k = σ k
  have q : ∀ l, l = i ∨ l = j → τ l = σ i ∨ τ l = σ j := fun l hl => by
    --> l : Fin (n + 1);  hl : l = i ∨ l = j  ⊢ τ l = σ i ∨ τ l = σ j
    obtain ⟨m, hm⟩ := σ.surjective (τ l)
    --> m : Fin (n + 1);  hm : σ m = τ l
    have := τ.injective.eq_iff (a := m) (b := l)
    --> this : τ m = τ l ↔ m = l
    grind
  have := q i (.inl rfl); have := q j (.inr rfl); have := τ.injective.ne h
  --> this✝¹ : τ i = σ i ∨ τ i = σ j;  this✝ : τ j = σ i ∨ τ j = σ j;  this : τ j ≠ τ i
  by_cases e : τ i = σ i
  --> e : τ i = σ i
  · exact h1 (Equiv.ext fun k => by grind)
  --> e : ¬τ i = σ i
  · exact h2 (Equiv.ext fun k => by rw [Perm.mul_apply, swap_apply_def]; /-> k : Fin (n + 1)  ⊢ τ k = σ (if k = i then j else if k = j then i else k) -/ grind)
lemma ON.W (O : ON u φ) {a} (ha : 0 ≤ a) : HI (fun x => ∑ i, ∑ j ∈ Iio i, ga a (x i) (x j) * SL u φ x^2) (Zs n u * ((∑ i, ∑ j, JK u φ a i j) / 2)) := by
  refine (HI.sum _ fun i _ => HI.sum _ fun j hj => O.two ha (mem_Iio.1 hj).ne).cv ?_
  --> ⊢ Zs n u * ((∑ i, ∑ j, JK u φ a i j) / 2) = ∑ i, ∑ i_1 < i, ∑ σ, sg u σ ^ 2 * JK u φ a (σ i) (σ i_1)
  simp only [sum_comm (t := (univ : Finset (Perm (Fin (n+1)))))]
  --> ⊢ Zs n u * ((∑ i, ∑ j, JK u φ a i j) / 2) = ∑ y, ∑ x, ∑ x_1 < x, sg u y ^ 2 * JK u φ a (y x) (y x_1)
  rw [Zs, sum_mul]; refine sum_congr rfl fun σ _ => ?_
  --> σ : Perm (Fin (n + 1));  x✝ : σ ∈ univ
  --> ⊢ sg u σ ^ 2 * ((∑ i, ∑ j, JK u φ a i j) / 2) = ∑ x, ∑ x_1 < x, sg u σ ^ 2 * JK u φ a (σ x) (σ x_1)
  simp only [← mul_sum]; congr 1
  --> ⊢ (∑ i, ∑ j, JK u φ a i j) / 2 = ∑ i, ∑ i_1 < i, JK u φ a (σ i) (σ i_1)
  have := pairs (fun i j => JK u φ a (σ i) (σ j)) fun i j => by
    --> i j : Fin (n + 1)  ⊢ JK u φ a (σ i) (σ j) = JK u φ a (σ j) (σ i)
    simp only [JK]; rw [Wb_c, mX_c (φ (σ i)) (φ (σ j))]; /-> ⊢ (((Wb a) (mX (φ (σ j)) (φ (σ j)))) (mX (φ (σ i)) (φ (σ i))) - if ↑(σ i) < u ↔ ↑(σ j) < u then ((Wb a) (mX (φ (σ j)) (φ (σ i)))) (mX (φ (σ j)) (φ (σ i))) else 0) = ((Wb a) (mX (φ (σ j)) (φ (σ j)))) (mX (φ (σ i)) (φ (σ i))) - if ↑(σ j) < u ↔ ↑(σ i) < u then ((Wb a) (mX (φ (σ j)) (φ (σ i)))) (mX (φ (σ j)) (φ (σ i))) else 0 -/ simp only [iff_comm]
  --> this : ∑ i, ∑ j, JK u φ a (σ i) (σ j) = 2 * ∑ i, ∑ j < i, JK u φ a (σ i) (σ j) + ∑ i, JK u φ a (σ i) (σ i)
  simp only [Equiv.sum_comp σ (JK u φ a _), Equiv.sum_comp σ (fun i => ∑ j, JK u φ a i j), show ∀ i, JK u φ a i i = 0 by simp [JK]] at this
  --> this : ∑ i, ∑ j, JK u φ a i j = 2 * ∑ i, ∑ j < i, JK u φ a (σ i) (σ j) + ∑ x, 0
  simp [this]
lemma Zs_sum (u) (f : Fin (n+1) → ℝ) : ∑ i, ∑ σ, sg u σ^2 * f (σ i) = Zs n u * ∑ i, f i := by
  rw [sum_comm]; /-> ⊢ ∑ y, ∑ x, sg u y ^ 2 * f (y x) = Zs n u * ∑ i, f i -/ simp only [← mul_sum, Equiv.sum_comp _ f, Zs, sum_mul]
lemma ON.hf (O : ON u φ) {V} (T : TG V) (m) (c a : ℕ → ℝ) (ha : ∀ k ∈ range m, 0 ≤ a k) (t E : ℝ)
    (H : ∀ ψ : Cf n → ℝ, Gd ψ → Pauli u ψ → Nm ψ = 1 → E ≤ t * ∑ i, Ki ψ i + mean (fun x => ∑ i, V (x i) + ∑ k ∈ range m, c k * ∑ i, ∑ j ∈ Iio i, ga (a k) (x i) (x j)) ψ) :
    E ≤ ∑ i, ip (φ i) (Ho t V (φ i)) + ∑ k ∈ range m, c k * ((∑ i, ∑ j, JK u φ (a k) i j) / 2) := by
  have N : HI (fun x => SL u φ x^2) (Zs n u) := (O.one 0 φ φ).c (by simp [SM_eq, sq]) (by simp [O.o, Zs])
  have D := fun i k => (O.one i (fun a => DD k (φ a)) (fun a => DD k (φ a))).cg (h := fun x => dN (SL u φ) i k x^2) (by simp [SL_d, sq])
  --> D : ∀ (i : Fin (n + 1)) (k : Fin 3), HI (fun x => dN (SL u φ) i k x ^ 2) (∑ σ, sg u σ ^ 2 * (ip ((DD k) (φ (σ i)))) ((DD k) (φ (σ i))))
  have e : ∀ i x, SM u φ i (fun a => mS V (φ a)) x = V (x i) * SL u φ x := fun i x => by
    --> i : Fin (n + 1);  x : Cf n  ⊢ SM u φ i (fun a => (mS V) (φ a)) x = V (x i) * SL u φ x
    rw [← SM_eq u φ i, SM, SM, mul_sum]; /-> ⊢ ∑ σ, sg u σ * (((mS V) (φ (σ i))) (x i) * ∏ k ∈ univ.erase i, (φ (σ k)) (x k)) = ∑ i_1, V (x i) * (sg u i_1 * ((φ (i_1 i)) (x i) * ∏ k ∈ univ.erase i, (φ (i_1 k)) (x k))) -/ exact sum_congr rfl fun _ _ => by rw [mS_ap T]; /-> x✝¹ : Perm (Fin (n + 1));  x✝ : x✝¹ ∈ univ  ⊢ sg u x✝¹ * (V (x i) * (φ (x✝¹ i)) (x i) * ∏ k ∈ univ.erase i, (φ (x✝¹ k)) (x k)) = V (x i) * (sg u x✝¹ * ((φ (x✝¹ i)) (x i) * ∏ k ∈ univ.erase i, (φ (x✝¹ k)) (x k))) -/ ring
  have U := ((HI.sum univ fun i _ => O.one i (fun a => mS V (φ a)) φ).add (HI.sum _ fun k hk => (O.W (ha k hk)).mul (c k))).cg (h := fun x => (∑ i, V (x i) + ∑ k ∈ range m, c k * ∑ i, ∑ j ∈ Iio i, ga (a k) (x i) (x j)) * SL u φ x^2) fun x => by
    --> x : Cf n
    --> ⊢ (∑ i, V (x i) + ∑ k ∈ range m, c k * ∑ i, ∑ j < i, ga (a k) (x i) (x j)) * SL u φ x ^ 2 = ∑ i, SM u φ i (fun a => (mS V) (φ a)) x * SM u φ i φ x + ∑ i ∈ range m, c i * ∑ i_1, ∑ j < i_1, ga (a i) (x i_1) (x j) * SL u φ x ^ 2
    simp only [e, SM_eq, add_mul, sum_mul, mul_assoc, sq]
  --> U : HI (fun x => (∑ i, V (x i) + ∑ k ∈ range m, c k * ∑ i, ∑ j < i, ga (a k) (x i) (x j)) * SL u φ x ^ 2) (∑ i, ∑ σ, sg u σ ^ 2 * (ip ((mS V) (φ (σ i)))) (φ (σ i)) + ∑ i ∈ range m, c i * (Zs n u * ((∑ i_1, ∑ j, JK u φ (a i) i_1 j) / 2)))
  have := cutoff (SL_s u φ) (SL_p u φ) N.1 (fun i k => (D i k).1) U.1 t E H (by rw [Nm, N.2]; /-> ⊢ 0 < Zs n u -/ exact Zs_pos)
  --> this : E * Nm (SL u φ) ≤ t * ∑ i, Ki (SL u φ) i + mean (fun x => ∑ i, V (x i) + ∑ k ∈ range m, c k * ∑ i, ∑ j < i, ga (a k) (x i) (x j)) (SL u φ)
  simp only [Ki, Nm, mean, N.2, U.2, (D _ _).2] at this
  --> this : E * Zs n u ≤ t * ∑ i, ∑ k, ∑ σ, sg u σ ^ 2 * (ip ((DD k) (φ (σ i)))) ((DD k) (φ (σ i))) + (∑ i, ∑ σ, sg u σ ^ 2 * (ip ((mS V) (φ (σ i)))) (φ (σ i)) + ∑ i ∈ range m, c i * (Zs n u * ((∑ i_1, ∑ j, JK u φ (a i) i_1 j) / 2)))
  rw [sum_comm (t := (univ : Finset (Fin 3))), Zs_sum u fun a => ip (mS V (φ a)) (φ a)] at this
  --> this : E * Zs n u ≤ t * ∑ y, ∑ x, ∑ σ, sg u σ ^ 2 * (ip ((DD y) (φ (σ x)))) ((DD y) (φ (σ x))) + (Zs n u * ∑ i, (ip ((mS V) (φ i))) (φ i) + …)
  simp only [fun k => Zs_sum u fun a => ip (DD k (φ a)) (DD k (φ a)), mul_left_comm _ (Zs n u), ← mul_sum, ← mul_add] at this
  --> this : E * Zs n u ≤ Zs n u * (t * ∑ i, ∑ i_1, (ip ((DD i) (φ i_1))) ((DD i) (φ i_1)) + (∑ i, (ip ((mS V) (φ i))) (φ i) + ∑ i ∈ range m, c i * …))
  rw [mul_comm E, mul_le_mul_iff_right₀ Zs_pos, sum_comm] at this
  --> this : E ≤ t * ∑ y, ∑ x, (ip ((DD x) (φ y))) ((DD x) (φ y)) + …
  simpa only [Ho_ip t T, sum_add_distrib, ← mul_sum, ip_ap (mS _ _), mS_ap T, mul_assoc, add_assoc] using this
end
end
noncomputable section
lemma grid {f g : ℝ → ℝ} (hf : ∀ x y, 0 < x → x ≤ y → f y ≤ f x) (hg : ∀ x y, 0 < x → x ≤ y → g y ≤ g x) (r : ℕ → ℝ) (hr : ∀ i, 0 < r i) (n) (H : ∀ i < n, f (r i) ≤ g (r (i+1))) {x} (a : x ≤ r 0 → f x ≤ g x) (b : r n ≤ x → f x ≤ g x) : f x ≤ g x := by
  induction n with
  --> H : ∀ i < 0, f (r i) ≤ g (r (i + 1));  b : r 0 ≤ x → f x ≤ g x
  | zero => exact (le_total _ _).elim a b
  --> ih : (∀ i < n, f (r i) ≤ g (r (i + 1))) → (r n ≤ x → f x ≤ g x) → f x ≤ g x
  --> H : ∀ i < n + 1, f (r i) ≤ g (r (i + 1));  b : r (n + 1) ≤ x → f x ≤ g x
  | succ n ih => exact ih (fun i h => H i (by omega)) fun h => (le_total x _).elim (fun k => (hf _ _ (hr n) h).trans ((H n (by omega)).trans (hg _ _ ((hr n).trans_le h) k))) b
lemma fl_pos (f) : 0 < fl f := by unfold fl; /-> ⊢ 0 < if f = 1 ∨ f = 2 then 10 else if f = 3 then 24 else if f = 6 then 16 else 22 -/ split_ifs <;> simp
lemma cou_a {d} (h : 0 ≤ d) (x y) (a : 0 < x) (b : x ≤ y) : cou d y ≤ cou d x := by unfold cou; /-> ⊢ 1 / √(y ^ 2 + d) ≤ 1 / √(x ^ 2 + d) -/ gcongr
lemma cou_0 {r} (h : 0 ≤ r) : cou 0 r = 1 / r := by simp [cou, h]
lemma r0_p (i) : 0 < r0 i := by unfold r0 rg; /-> ⊢ 0 < 2e-6 * rexp (3e-5 * ↑i) -/ positivity
lemma r1_p (i) : 0 < r1 i := by unfold r1 rg; positivity
lemma r2_p (i) : 0 < r2 i := by unfold r2 rg; positivity
lemma eps_p : 0 < eps := by norm_num [eps]
def RR (i : ℕ) := pt (Numerics.pos i)
def gd (j : ℕ) := ga (db j) (RR (cen j))
def GS (v : ℕ → ℝ) (x : Space) := ∑ j ∈ range 326, v j * gd j x
lemma term_b {v b d e h m l q : ℝ} (hb : 0 ≤ b) (h1 : |l| ≤ e) (h2 : 0 ≤ q) (h3 : q ≤ h) (h4 : m ≤ d + 2*l + q) :
    ta v b (tb v b d e h) e h m - 2 * (tb v b d e h * b * l) ≤ v * exp (-(b * (d + 2*l + q))) := by
  unfold ta tb
  --> ⊢ (if v = 0 then 0 else if b * (2 * e + h) < 1.9 then if 0 < v then (if ¬v = 0 ∧ b * (2 * e + h) < 1.9 then v * rexp (-(b * d)) else 0) * (1 - b * h) else (if ¬v = 0 ∧ b * (2 * e + h) < 1.9 then v * rexp (-(b * d)) else 0) * (rexp (2 * b * e) - 2 * b * e) else if 0 < v then 0 else v * rexp (-(b * m))) - 2 * ((if ¬v = 0 ∧ b * (2 * e + h) < 1.9 then v * rexp (-(b * d)) else 0) * b * l) ≤ v * rexp (-(b * (d + 2 * l + q)))
  by_cases z : v = 0; /-> z : v = 0 -/ simp [z]
  --> z : ¬v = 0
  have E : exp (-(b * (d + 2*l + q))) = exp (-(b*d)) * exp (-(b*(2*l+q))) := by rw [← exp_add]; /-> ⊢ rexp (-(b * (d + 2 * l + q))) = rexp (-(b * d) + -(b * (2 * l + q))) -/ ring_nf
  simp only [z, not_false_eq_true, true_and, if_false]
  --> ⊢ (if b * (2 * e + h) < 1.9 then if 0 < v then (if b * (2 * e + h) < 1.9 then v * rexp (-(b * d)) else 0) * (1 - b * h) else (if b * (2 * e + h) < 1.9 then v * rexp (-(b * d)) else 0) * (rexp (2 * b * e) - 2 * b * e) else …) - 2 * ((if b * (2 * e + h) < 1.9 then v * rexp (-(b * d)) else 0) * b * l) ≤ v * rexp (-(b * (d + 2 * l + q)))
  split_ifs with c p p
  --> c : b * (2 * e + h) < 1.9;  p : 0 < v
  --> ⊢ v * rexp (-(b * d)) * (1 - b * h) - 2 * (v * rexp (-(b * d)) * b * l) ≤ v * rexp (-(b * (d + 2 * l + q)))
  · have : 1 - b*h - 2*b*l ≤ exp (-(b*(2*l+q))) := by nlinarith [add_one_le_exp (-(b*(2*l+q)))]
    rw [E]; /-> ⊢ … ≤ v * (rexp (-(b * d)) * rexp (-(b * (2 * l + q)))) -/ linarith [mul_le_mul_of_nonneg_left this (mul_pos p (exp_pos (-(b*d)))).le]
  --> c : b * (2 * e + h) < 1.9;  p : ¬0 < v
  --> ⊢ v * rexp (-(b * d)) * (rexp (2 * b * e) - 2 * b * e) - 2 * (v * rexp (-(b * d)) * b * l) ≤ v * rexp (-(b * (d + 2 * l + q)))
  · have k : ∀ x y : ℝ, 0 ≤ x → x ≤ y → exp x - x ≤ exp y - y := fun x y a b => by
      --> hb : 0 ≤ b✝;  E : rexp (-(b✝ * (d + 2 * l + q))) = rexp (-(b✝ * d)) * rexp (-(b✝ * (2 * l + q)))
      --> c : b✝ * (2 * e + h) < 1.9;  x y : ℝ;  a : 0 ≤ x;  b : x ≤ y  ⊢ rexp x - x ≤ rexp y - y
      have : exp y = exp x * exp (y-x) := by simp [← exp_add]
      nlinarith [add_one_le_exp (y-x), one_le_exp a]
    have : exp (-(b*(2*l+q))) ≤ exp (2*b*e) - 2*b*e - 2*b*l := by
      refine (exp_le_exp.2 (show _ ≤ -(2*b*l) by nlinarith)).trans ?_
      --> ⊢ rexp (-(2 * b * l)) ≤ rexp (2 * b * e) - 2 * b * e - 2 * b * l
      have := k (2*b*|l|) (2*b*e) (by positivity) (by gcongr)
      --> this : rexp (2 * b * |l|) - 2 * b * |l| ≤ rexp (2 * b * e) - 2 * b * e
      rcases abs_cases l with ⟨a, s⟩ | ⟨a, _⟩ <;> rw [a] at this
      --> this : rexp (2 * b * l) - 2 * b * l ≤ rexp (2 * b * e) - 2 * b * e;  a : |l| = l;  s : 0 ≤ l
      · linarith [self_le_sinh_iff.2 (show 0 ≤ 2*b*l by positivity), sinh_eq (2*b*l)]
      --> this : rexp (2 * b * -l) - 2 * b * -l ≤ rexp (2 * b * e) - 2 * b * e;  a : |l| = -l;  right✝ : l < 0
      · rw [mul_neg] at this; /-> this : rexp (-(2 * b * l)) - -(2 * b * l) ≤ rexp (2 * b * e) - 2 * b * e -/ linarith
    rw [E]; linarith [mul_le_mul_of_nonpos_left this (mul_nonpos_of_nonpos_of_nonneg (not_lt.1 p) (exp_pos (-(b*d))).le)]
  --> c : ¬b * (2 * e + h) < 1.9;  p : 0 < v  ⊢ 0 - 2 * (0 * b * l) ≤ v * rexp (-(b * (d + 2 * l + q)))
  · simp; /-> ⊢ 0 ≤ v * rexp (-(b * (d + 2 * l + q))) -/ positivity
  --> c : ¬b * (2 * e + h) < 1.9;  p : ¬0 < v
  --> ⊢ v * rexp (-(b * m)) - 2 * (0 * b * l) ≤ v * rexp (-(b * (d + 2 * l + q)))
  · simpa using mul_le_mul_of_nonpos_left (exp_le_exp.2 (neg_le_neg (mul_le_mul_of_nonneg_left h4 hb))) (not_lt.1 p)
lemma ex_pt (x : Space) : ∃ A, x = pt A := ⟨fun k => if h : k < 3 then x ⟨k, h⟩ else 0, by ext k; simp⟩
lemma Bx_pt {l h X} : pt X ∈ Bx l h ↔ ∀ k < 3, l k ≤ X k ∧ X k < h k := ⟨fun H k h => H ⟨k, h⟩, fun H k => H k k.2⟩
def cell (p c : ℕ) := iB (cl p c) (ch p c)
def bg (p a : ℕ) := gS (be p a) (pt (bc p a))
def rr (p i : ℕ) := ∑ a ∈ range nb, co p i a • bg p a
def xx (p i : ℕ) := ∑ a ∈ range nb, cx p i a • bg p a
def hh (p : ℕ) := Ho tau (GS (vv p))
lemma sw (s t : Finset ℕ) (x : ℕ → ℝ) (m : ℕ → ℕ → ℝ) (z : ℕ → ℝ) : ∑ a ∈ s, x a * ∑ i ∈ t, m a i * z i = ∑ i ∈ t, (∑ a ∈ s, x a * m a i) * z i := by
  simp only [mul_sum, sum_mul, mul_assoc]; exact sum_comm
def QF (n : ℕ) (x : ℕ → ℝ) (m : ℕ → ℕ → ℝ) := ∑ i ∈ range n, ∑ j ∈ range n, x i * m i j * x j
lemma QF_add (n x) (a b : ℕ → ℕ → ℝ) : QF n x (fun i j => a i j + b i j) = QF n x a + QF n x b := by simp only [QF, mul_add, add_mul, sum_add_distrib]
lemma QF_sub (n x) (a b : ℕ → ℕ → ℝ) : QF n x (fun i j => a i j - b i j) = QF n x a - QF n x b := by simp only [QF, mul_sub, sub_mul, sum_sub_distrib]
lemma QF_mul (n x c) (a : ℕ → ℕ → ℝ) : QF n x (fun i j => c * a i j) = c * QF n x a := by simp only [QF, mul_sum, mul_assoc, mul_left_comm]
lemma QF_eq (n x m) : QF n x m = ∑ i ∈ range n, x i * ∑ j ∈ range n, x j * m i j := by
  simp only [QF, mul_sum]; exact sum_congr rfl fun _ _ => sum_congr rfl fun _ _ => by ring
lemma QF_r (n x) (s : Finset ℕ) (a b : ℕ → ℕ → ℝ) : QF n x (fun i j => ∑ k ∈ s, a k i * b k j) = ∑ k ∈ s, (∑ i ∈ range n, x i * a k i) * ∑ i ∈ range n, x i * b k i := by
  simp only [QF_eq, sum_mul_sum]; simp only [mul_sum]
  --> ⊢ ∑ x_1 ∈ range n, ∑ x_2 ∈ range n, ∑ i ∈ s, x x_1 * (x x_2 * (a i x_1 * b i x_2)) = ∑ x_1 ∈ s, ∑ i ∈ range n, ∑ j ∈ range n, x i * a x_1 i * (x j * b x_1 j)
  rw [sum_comm (s := s)]; refine sum_congr rfl fun _ _ => ?_
  --> x✝ : x✝¹ ∈ range n
  --> ⊢ ∑ x_1 ∈ range n, ∑ i ∈ s, x x✝¹ * (x x_1 * (a i x✝¹ * b i x_1)) = ∑ x_1 ∈ s, ∑ j ∈ range n, x x✝¹ * a x_1 x✝¹ * (x j * b x_1 j)
  rw [sum_comm]; /-> ⊢ ∑ y ∈ s, ∑ x_1 ∈ range n, x x✝¹ * (x x_1 * (a y x✝¹ * b y x_1)) = … -/ exact sum_congr rfl fun _ _ => sum_congr rfl fun _ _ => by ring
lemma ov_c (a b d) : ov a b d = ov b a d := by simp only [ov, add_comm, mul_comm]
section
variable (F : Facts)
include F
lemma fx_nn {f k} (hf : f < 7) (hk : k ∈ range (fl f)) : 0 ≤ fx f k := by
  cases k with
  --> hk : 0 ∈ range (fl f)  ⊢ 0 ≤ fx f 0
  | zero => exact (F.2.1 f hf).1.ge
  --> hk : k + 1 ∈ range (fl f)  ⊢ 0 ≤ fx f (k + 1)
  | succ k => exact ((F.2.1 f hf).2 k (by grind)).1.le
lemma fit_a {f} (hf : f < 7) {x y} (a : 0 ≤ x) (b : x ≤ y) : fit f y ≤ fit f x := sum_le_sum fun k hk => by
  --> ⊢ fc f k * rexp (-(fx f k * y ^ 2)) ≤ fc f k * rexp (-(fx f k * x ^ 2))
  cases k with
  --> hk : 0 ∈ range (fl f)  ⊢ fc f 0 * rexp (-(fx f 0 * y ^ 2)) ≤ fc f 0 * rexp (-(fx f 0 * x ^ 2))
  | zero => simp [(F.2.1 f hf).1]
  --> hk : k + 1 ∈ range (fl f)
  --> ⊢ fc f (k + 1) * rexp (-(fx f (k + 1) * y ^ 2)) ≤ fc f (k + 1) * rexp (-(fx f (k + 1) * x ^ 2))
  | succ k => obtain ⟨_, _⟩ := (F.2.1 f hf).2 k (by grind); /-> left✝ : 0 < fx f (k + 1);  right✝ : 0 ≤ fc f (k + 1) -/ gcongr
lemma fit_s {f} (hf : f < 7) (r) : fit f r = fc f 0 + ∑ k ∈ range (fl f - 1), fc f (k+1) * exp (-(fx f (k+1) * r^2)) := by
  rw [fit, ← Nat.sub_add_cancel (fl_pos f), sum_range_succ', (F.2.1 f hf).1]; /-> ⊢ ∑ k ∈ range (fl f - Nat.succ 0), … + fc f 0 * rexp (-(0 * r ^ 2)) = fc f 0 + ∑ k ∈ range (fl f - Nat.succ 0 + Nat.succ 0 - 1), fc f (k + 1) * rexp (-(fx f (k + 1) * r ^ 2)) -/ simp [add_comm]
lemma fit_c {f} (hf : f < 7) (r) : fc f 0 ≤ fit f r := by
  rw [fit_s F hf]; /-> ⊢ fc f 0 ≤ fc f 0 + ∑ k ∈ range (fl f - 1), fc f (k + 1) * rexp (-(fx f (k + 1) * r ^ 2)) -/ exact le_add_of_nonneg_right (sum_nonneg fun k hk => mul_nonneg ((F.2.1 f hf).2 k (mem_range.1 hk)).2 (exp_pos _).le)
lemma nucU {r : ℝ} (h : 0 < r) : 1/r ≤ fit 0 r + eps * (r^2)⁻¹ := by
  have := eps_p
  --> this : 0 < eps
  have c := fit_c F (f := 0) (by simp) r
  --> c : fc 0 0 ≤ fit 0 r
  rw [← cou_0 h.le]
  --> ⊢ cou 0 r ≤ fit 0 r + eps * (r ^ 2)⁻¹
  refine grid (g := fun r => fit 0 r + eps / r^2) (cou_a le_rfl) (fun x y a b => add_le_add (fit_a F (by simp) a.le b) (by gcongr)) r0 r0_p ng F.2.2.2.1.1 (fun a => ?_) fun a => ?_
  --> a : r ≤ r0 0  ⊢ cou 0 r ≤ fit 0 r + eps / r ^ 2
  · have : r ≤ eps := a.trans (by norm_num [r0, rg, eps])
    have : 1/r ≤ eps/r^2 := by field_simp; /-> ⊢ r ≤ eps -/ exact this
    rw [cou_0 h.le]; /-> ⊢ 1 / r ≤ fit 0 r + eps / r ^ 2 -/ linarith [F.2.2.1.2.1]
  --> a : r0 ng ≤ r  ⊢ cou 0 r ≤ fit 0 r + eps / r ^ 2
  · linarith [cou_a le_rfl _ _ (r0_p _) a, F.2.2.2.1.2, show 0 ≤ eps/r^2 by positivity]
lemma softU {r} (h : 0 ≤ r) : cou 1 r ≤ fit 1 r :=
  grid (cou_a zero_le_one) (fun x y a => fit_a F (by simp) a.le) r1 r1_p ng F.2.2.2.2.1.1
    (fun a => le_trans (by rw [cou, div_le_one (by positivity)]; simp [sq_nonneg]) (F.2.2.2.2.1.2.2.trans (fit_a F (by simp) h a)))
    fun a => (cou_a zero_le_one _ _ (r1_p _) a).trans (F.2.2.2.2.1.2.1.trans (fit_c F (by simp) _))
lemma fitL {f r} (hf : f < 4) (h : 0 ≤ r) (p : 0 < r^2 + dl f) : fit (f+2) r ≤ cou (dl f) r :=
  have l : f + 2 < 7 := by omega
  have ⟨a, b, c⟩ := F.2.2.2.2.2.1 f hf
  grid (fun x y a => fit_a F l a.le) (cou_a (Nat.cast_nonneg _)) r1 r1_p ng a (fun a => (fit_a F l le_rfl h).trans (c.trans (by change _ ≤ cou (dl f) r; unfold cou; /-> ⊢ 1 / √(r1 0 ^ 2 + dl f) ≤ 1 / √(r ^ 2 + dl f) -/ gcongr)))
    fun a => (fit_a F l (r1_p _).le a).trans (b.trans (by unfold cou; /-> ⊢ 0 ≤ 1 / √(r ^ 2 + ↑(if f = 0 then 1 else 0)) -/ positivity))
lemma softL {r} (h : 0 ≤ r) : fit 2 r ≤ cou 1 r := by simpa [dl] using fitL F (f := 0) (by simp) h (by simp [dl]; /-> ⊢ 0 < r ^ 2 + 1 -/ positivity)
lemma couL {f r} (hf : f < 3) (h : 0 < r) : fit (f+3) r ≤ 1/r := by simpa [dl, cou_0 h.le] using fitL F (f := f+1) (by omega) h.le (by simp [dl]; /-> ⊢ 0 < r ^ 2 -/ positivity)
lemma grnU (r) (h : 0 ≤ r) : grn r ≤ fit 6 r := by
  have := sub_pos.2 F.1.2.1
  --> this : 0 < tau - theta
  have := F.1.2.2
  --> this : 0 < kap
  have g : ∀ x y, 0 ≤ x → x ≤ y → grn y ≤ grn x := fun x y a b => by unfold grn; /-> x y : ℝ;  a : 0 ≤ x;  b : x ≤ y  ⊢ 1 / (4 * (tau - theta) * y ^ 2 + kap) ≤ 1 / (4 * (tau - theta) * x ^ 2 + kap) -/ gcongr
  exact grid (fun x y a => g x y a.le) (fun x y a => fit_a F (by simp) a.le) r2 r2_p 8500 F.2.2.2.2.2.2.1.1 (fun a => (g _ _ le_rfl h).trans (F.2.2.2.2.2.2.1.2.2.trans (fit_a F (by simp) h a))) fun a => (g _ _ (r2_p _).le a).trans (F.2.2.2.2.2.2.1.2.1.trans (fit_c F (by simp) _))
lemma db_nn (j) : 0 ≤ db j := F.2.2.1.1 _ (by unfold cls; /-> ⊢ (if j < 176 then j % 22 else (j - 176) % 10) < 22 -/ split_ifs <;> omega)
lemma GS_T (v) : TG (GS v) := Function.HasTemperateGrowth.sum fun j _ => (Function.HasTemperateGrowth.const _).mul (ga_T (db_nn F j) _)
lemma lb_ok (p n X) (H : ∀ k < 3, lo p n k ≤ X k ∧ X k < hi p n k) : lb p n ≤ GS (cf p (sid p n)) (pt X) := by
  unfold lb; extract_lets h hh r d e m w
  --> h : ℕ → ℝ;  hh : ℝ;  r : ℕ → ℕ → ℝ;  d e m w : ℕ → ℝ
  --> ⊢ ∑ j ∈ range 326, ta (cf p (sid p n) j) (db j) (w j) (e (cen j)) hh (m (cen j)) - 2 * ∑ k ∈ range 3, |∑ j ∈ range 326, w j * db j * r (cen j) k| * h k ≤ GS (cf p (sid p n)) (pt X)
  let y := fun k => X k - (hi p n k + lo p n k)/2
  have hy : ∀ k ∈ range 3, |y k| ≤ h k := fun k hk => by
    --> k : ℕ;  hk : k ∈ range 3  ⊢ |y k| ≤ h k
    obtain ⟨a, b⟩ := H k (mem_range.1 hk); simp only [y, h, abs_le]; /-> a : lo p n k ≤ X k;  b : X k < hi p n k  ⊢ -((hi p n k - lo p n k) / 2) ≤ X k - (hi p n k + lo p n k) / 2 ∧ X k - (hi p n k + lo p n k) / 2 ≤ (hi p n k - lo p n k) / 2 -/ constructor <;> linarith
  have L : ∀ a : ℕ → ℝ, |∑ k ∈ range 3, a k * y k| ≤ ∑ k ∈ range 3, |a k| * h k := fun a => (abs_sum_le_sum_abs _ _).trans (sum_le_sum fun k hk => by rw [abs_mul]; gcongr; /-> a : ℕ → ℝ;  k : ℕ;  hk : k ∈ range 3  ⊢ |y k| ≤ h k -/ exact hy k hk)
  trans ∑ j ∈ range 326, (ta (cf p (sid p n) j) (db j) (w j) (e (cen j)) hh (m (cen j)) - 2 * (w j * db j * ∑ k ∈ range 3, r (cen j) k * y k))
  --> ⊢ … ≤ ∑ j ∈ range 326, (ta (cf p (sid p n) j) (db j) (w j) (e (cen j)) hh (m (cen j)) - 2 * (w j * db j * ∑ k ∈ range 3, r (cen j) k * y k))
  · rw [sum_sub_distrib, ← mul_sum, sw]; gcongr _ - 2 * ?_; /-> ⊢ ∑ i ∈ range 3, (∑ a ∈ range 326, w a * db a * r (cen a) i) * y i ≤ … -/ exact (le_abs_self _).trans (L _)
  --> ⊢ ∑ j ∈ range 326, (… - 2 * (w j * db j * ∑ k ∈ range 3, r (cen j) k * y k)) ≤ GS (cf p (sid p n)) (pt X)
  refine sum_le_sum fun j _ => (term_b (q := ∑ k ∈ range 3, y k^2) (db_nn F j) (L _) (by positivity) (sum_le_sum fun k hk => sq_le_sq.2 ((hy k hk).trans (le_abs_self _))) ?_).trans_eq ?_
  --> j : ℕ;  x✝ : j ∈ range 326
  --> ⊢ m (cen j) ≤ d (cen j) + 2 * ∑ k ∈ range 3, r (cen j) k * y k + ∑ k ∈ range 3, y k ^ 2
  · trans ∑ k ∈ range 3, |r (cen j) k + y k|^2
    --> ⊢ m (cen j) ≤ ∑ k ∈ range 3, |r (cen j) k + y k| ^ 2
    · refine sum_le_sum fun k hk => pow_le_pow_left₀ (le_max_right _ _) (max_le ?_ (abs_nonneg _)) 2
      --> k : ℕ;  hk : k ∈ range 3  ⊢ |r (cen j) k| - h k ≤ |r (cen j) k + y k|
      linarith [hy k hk, abs_add' (r (cen j) k) (y k), add_comm (y k) (r (cen j) k) ▸ le_refl |y k + r (cen j) k|, congrArg abs (add_comm (y k) (r (cen j) k))]
    --> ⊢ ∑ k ∈ range 3, |r (cen j) k + y k| ^ 2 ≤ …
    · simp only [d, s3, sq_abs]; /-> ⊢ (r (cen j) 0 + y 0) ^ 2 + (r (cen j) 1 + y 1) ^ 2 + (r (cen j) 2 + y 2) ^ 2 ≤ r (cen j) 0 ^ 2 + r (cen j) 1 ^ 2 + r (cen j) 2 ^ 2 + 2 * (r (cen j) 0 * y 0 + r (cen j) 1 * y 1 + r (cen j) 2 * y 2) + (y 0 ^ 2 + y 1 ^ 2 + y 2 ^ 2) -/ linarith
  --> j : ℕ;  x✝ : j ∈ range 326
  --> ⊢ cf p (sid p n) j * rexp (-(db j * (d (cen j) + 2 * ∑ k ∈ range 3, r (cen j) k * y k + ∑ k ∈ range 3, y k ^ 2))) = cf p (sid p n) j * gd j (pt X)
  · rw [gd, ga, RR, dd_pt]; congr 4; simp only [d, s3, r, y]; ring
lemma ha_p (t) (h : t ∈ range 15) : 0 < ha t := one_div_pos.2 ((F.2.1 6 (by simp)).2 t (mem_range.1 h)).1
variable {p : ℕ} (hp : p < 2)
include hp
lemma tree {s} (hs : s < 22) (x) : thr p s ≤ GS (cf p s) x ∨ s = 0 ∧ ∃ c < nc p, x ∈ Bx (cl p c) (ch p c) ∧ kap - cu p c ≤ GS (cf p s) x := by
  obtain ⟨X, rfl⟩ := ex_pt x
  --> X : ℕ → ℝ
  --> ⊢ thr p s ≤ GS (cf p s) (pt X) ∨ s = 0 ∧ ∃ c < nc p, pt X ∈ Bx (cl p c) (ch p c) ∧ kap - cu p c ≤ GS (cf p s) (pt X)
  by_contra N
  --> N : ¬(thr p s ≤ GS (cf p s) (pt X) ∨ s = 0 ∧ ∃ c < nc p, pt X ∈ Bx (cl p c) (ch p c) ∧ kap - cu p c ≤ GS (cf p s) (pt X))
  --> ⊢ False
  have K : ∀ m n, nn p ≤ n + m → n < nn p → sid p n = s → (∀ k < 3, lo p n k ≤ X k ∧ X k < hi p n k) → False := by
    intro m; induction m with
    --> ⊢ ∀ (n : ℕ), nn p ≤ n + 0 → n < nn p → sid p n = s → (∀ k < 3, lo p n k ≤ X k ∧ X k < hi p n k) → False
    | zero => intros; /-> a✝³ : nn p ≤ n✝ + 0;  a✝² : n✝ < nn p;  a✝¹ : sid p n✝ = s;  a✝ : ∀ k < 3, lo p n✝ k ≤ X k ∧ X k < hi p n✝ k -/ omega
    | succ m ih =>
      --> m : ℕ
      --> ih : ∀ (n : ℕ), nn p ≤ n + m → n < nn p → sid p n = s → (∀ k < 3, lo p n k ≤ X k ∧ X k < hi p n k) → False
      --> ⊢ ∀ (n : ℕ), nn p ≤ n + (m + 1) → n < nn p → sid p n = s → (∀ k < 3, lo p n k ≤ X k ∧ X k < hi p n k) → False
      intro n a b e H
      --> n : ℕ;  a : nn p ≤ n + (m + 1);  b : n < nn p;  e : sid p n = s
      --> H : ∀ k < 3, lo p n k ≤ X k ∧ X k < hi p n k
      have L := lb_ok F p n X H
      --> L : lb p n ≤ GS (cf p (sid p n)) (pt X)
      rcases F.2.2.2.2.2.2.2.2.2.2.1 p hp n b with ⟨h1, h2, h3, h4, h5, h6, h7⟩ | ⟨_, h⟩ | ⟨h1, h2, h3, h4⟩
      --> h1 : kind p n < 3;  h2 : n < nx p n;  h3 : nx p n + 1 < nn p;  h4 : sid p (nx p n) = sid p n
      --> h5 : sid p (nx p n + 1) = sid p n;  h6 : hi p (nx p n) (kind p n) = lo p (nx p n + 1) (kind p n)
      --> h7 : ∀ k < 3, lo p (nx p n) k = lo p n k ∧ hi p (nx p n + 1) k = hi p n k ∧ (k = kind p n ∨ hi p (nx p n) k = hi p n k ∧ lo p (nx p n + 1) k = lo p n k)
      · clear N L F
        by_cases c : X (kind p n) < hi p (nx p n) (kind p n)
        --> c : X (kind p n) < hi p (nx p n) (kind p n)
        · exact ih (nx p n) (by omega) (by omega) (by omega) fun k hk => by have := h7 k hk; have := H k hk; clear ih; /-> k : ℕ;  hk : k < 3;  this✝ : lo p (nx p n) k = lo p n k ∧ hi p (nx p n + 1) k = hi p n k ∧ (k = kind p n ∨ hi p (nx p n) k = hi p n k ∧ lo p (nx p n + 1) k = lo p n k);  this : lo p n k ≤ X k ∧ X k < hi p n k  ⊢ lo p (nx p n) k ≤ X k ∧ X k < hi p (nx p n) k -/ grind
        --> c : ¬X (kind p n) < hi p (nx p n) (kind p n)
        · exact ih (nx p n + 1) (by omega) (by omega) (by omega) fun k hk => by have := h7 k hk; have := H k hk; clear ih; /-> k : ℕ;  hk : k < 3;  this✝ : lo p (nx p n) k = lo p n k ∧ hi p (nx p n + 1) k = hi p n k ∧ (k = kind p n ∨ hi p (nx p n) k = hi p n k ∧ lo p (nx p n + 1) k = lo p n k);  this : lo p n k ≤ X k ∧ X k < hi p n k  ⊢ lo p (nx p n + 1) k ≤ X k ∧ X k < hi p (nx p n + 1) k -/ grind
      --> left✝ : kind p n = 3;  h : thr p (sid p n) ≤ lb p n
      · subst e; /-> hs : sid p n < 22;  N : ¬(thr p (sid p n) ≤ GS (cf p (sid p n)) (pt X) ∨ sid p n = 0 ∧ ∃ c < nc p, pt X ∈ Bx (cl p c) (ch p c) ∧ kap - cu p c ≤ GS (cf p (sid p n)) (pt X));  ih : ∀ (n_1 : ℕ), nn p ≤ n_1 + m → n_1 < nn p → sid p n_1 = sid p n → (∀ k < 3, lo p n_1 k ≤ X k ∧ X k < hi p n_1 k) → False -/ exact N (.inl (h.trans L))
      --> h1 : sid p n = 0;  h2 : nx p n < nc p
      --> h3 : ∀ k < 3, cl p (nx p n) k ≤ lo p n k ∧ hi p n k ≤ ch p (nx p n) k
      --> h4 : kap - cu p (nx p n) ≤ lb p n
      · subst e; exact N (.inr ⟨h1, _, h2, Bx_pt.2 fun k hk => ⟨(h3 k hk).1.trans (H k hk).1, (H k hk).2.trans_le (h3 k hk).2⟩, h4.trans L⟩)
  obtain ⟨a, b, c, d⟩ := F.2.2.2.2.2.2.2.2.2.2.2.1 p hp s hs
  --> a : s < nn p;  b : sid p s = s;  c : ∀ k < 3, lo p s k = -1024 ∧ hi p s k = 1024
  --> d : thr p s ≤ ∑ j ∈ range 326, if db j = 0 then cf p s j else -|cf p s j| * rexp (-(db j * 1000000))
  refine K (nn p) s (by omega) a b fun k hk => ?_
  --> k : ℕ;  hk : k < 3  ⊢ lo p s k ≤ X k ∧ X k < hi p s k
  rw [(c k hk).1, (c k hk).2]; by_contra o
  --> o : ¬(-1024 ≤ X k ∧ X k < 1024)  ⊢ False
  refine N (.inl (d.trans (sum_le_sum fun j hj => ?_)))
  --> j : ℕ;  hj : j ∈ range 326
  --> ⊢ (if db j = 0 then cf p s j else -|cf p s j| * rexp (-(db j * 1000000))) ≤ cf p s j * gd j (pt X)
  split_ifs with z; /-> z : db j = 0  ⊢ cf p s j ≤ cf p s j * gd j (pt X) -/ simp [gd, ga, z]
  --> z : ¬db j = 0  ⊢ -|cf p s j| * rexp (-(db j * 1000000)) ≤ cf p s j * gd j (pt X)
  have : 1000000 ≤ dd (pt X) (RR (cen j)) := by
    rw [RR, dd_pt]; refine le_trans ?_ (single_le_sum (fun _ _ => sq_nonneg _) (mem_range.2 hk))
    --> ⊢ 1000000 ≤ (X k - pos (cen j) k) ^ 2
    obtain ⟨u, v⟩ := abs_le.1 (F.2.2.2.2.2.2.2.2.2.2.2.2.1 j (mem_range.1 hj) k hk)
    --> u : -24 ≤ pos (cen j) k;  v : pos (cen j) k ≤ 24
    rcases not_and_or.1 o with o | o <;> push Not at o <;> nlinarith
  exact (mul_le_mul_of_nonpos_left (exp_le_exp.2 (neg_le_neg (mul_le_mul_of_nonneg_left this (db_nn F j)))) (by simp)).trans (mul_le_mul_of_nonneg_right (neg_abs_le _) (exp_pos _).le)
lemma disj {c d x} (hc : c ∈ range (nc p)) (hd : d ∈ range (nc p)) (a : x ∈ Bx (cl p c) (ch p c)) (b : x ∈ Bx (cl p d) (ch p d)) : c = d := by
  by_contra h
  --> h : ¬c = d  ⊢ False
  wlog l : d < c generalizing c d
  --> this : ∀ {c d : ℕ}, c ∈ range (nc p) → d ∈ range (nc p) → x ∈ Bx (cl p c) (ch p c) → x ∈ Bx (cl p d) (ch p d) → ¬c = d → d < c → False
  --> l : ¬d < c
  · exact this hd hc b a (Ne.symm h) (by omega)
  --> l : d < c
  have : ∀ k : Fin 3, ¬ sep p c d k ≤ 0 := fun k => not_le.2 (sub_pos.2 ((max_le (a k).1 (b k).1).trans_lt (lt_min (a k).2 (b k).2)))
  rcases F.2.2.2.2.2.2.2.2.2.1 p hp c (mem_range.1 hc) d l with h | h | h
  --> h : sep p c d 0 ≤ 0
  exacts [this 0 h, this 1 h, this 2 h]
lemma cL {c} (hc : c ∈ range (nc p)) : ∀ k < 3, cl p c k < ch p c k := fun k hk => ((F.2.2.2.2.2.2.2.2.1 p hp c (mem_range.1 hc)).2 k hk).1
lemma cU {c} (hc : c ∈ range (nc p)) : 0 < cu p c := (F.2.2.2.2.2.2.2.2.1 p hp c (mem_range.1 hc)).1
lemma cell0 {c d} (hc : c ∈ range (nc p)) (hd : d ∈ range (nc p)) (h : c ≠ d) {x} (a : x ∈ Bx (cl p c) (ch p c)) : (cell p d).1 x = 0 := Set.indicator_of_notMem (f := fun _ => (1:ℝ)) (fun b => h (disj F hp hc hd a b))
lemma be_p {a} (h : a ∈ range nb) : 0 < be p a := F.2.2.2.2.2.2.2.2.2.2.2.2.2.1 p hp a (mem_range.1 h)
lemma bg_ap {a} (h : a ∈ range nb) : ⇑(bg p a) = ga (be p a) (pt (bc p a)) := gS_ap (be_p F hp h) _
lemma pS_ok (a) (h : a ∈ range nb) (b) (k : b ∈ range nb) : ip (bg p a) (bg p b) = pS p a b := by
  rw [ip_ap, bg_ap F hp h, bg_ap F hp k, ga_ov (add_pos (be_p F hp h) (be_p F hp k)), dd_pt]; /-> ⊢ ov (be p a) (be p b) (∑ k ∈ range 3, (bc p a k - bc p b k) ^ 2) = pS p a b -/ rfl
lemma pG_ok (a) (h : a ∈ range nb) (b) (k : b ∈ range nb) : GG (toX (bg p a)) (toX (bg p b)) = pG p a b := by
  rw [GG_ap, ix_S, pS_ok F hp a h b k, pG]; congr 1; refine sum_congr rfl fun t ht => ?_
  --> t : ℕ;  ht : t ∈ range 15
  --> ⊢ hw t * ((Wb (ha t)) (toX (bg p a))) (toX (bg p b)) = hv p b t * ov (be p a) (ha t * be p b / (ha t + be p b)) (bd p a b)
  have A := ha_p F t ht; have := be_p F hp h; have B := be_p F hp k
  --> A : 0 < ha t;  this : 0 < be p a;  B : 0 < be p b
  rw [bg.eq_1 p b, Wb_g A.le B, toX_ap, bg_ap F hp h, ga_ov (by positivity), dd_pt, ← mul_assoc]; /-> ⊢ hw t * vol (ha t + be p b) * ov (be p a) (ha t * be p b / (ha t + be p b)) (∑ k ∈ range 3, (bc p a k - bc p b k) ^ 2) = … -/ rfl
lemma gcg_ok {c a} (hc : c ∈ range (nc p)) (h : a ∈ range nb) : GG (cell p c) (toX (bg p a)) = gcg p c a := by
  have B := be_p F hp h
  --> B : 0 < be p a
  rw [GG_ap, ix_ap, toX_ap, bg_ap F hp h, cell, iB_g (cL F hp hc) B, gcg]; congr 1; refine sum_congr rfl fun t ht => ?_
  --> t : ℕ;  ht : t ∈ range 15
  --> ⊢ hw t * ((Wb (ha t)) (iB (cl p c) (ch p c))) (toX (bg p a)) = hv p a t * cg p c a (t + 1)
  have A := ha_p F t ht
  --> A : 0 < ha t
  rw [bg, Wb_g A.le B, iB_g (cL F hp hc) (by positivity), ← mul_assoc]; /-> ⊢ hw t * vol (ha t + be p a) * ∏ k ∈ range 3, (e1 (ha t * be p a / (ha t + be p a)) (ch p c k - bc p a k) - e1 (ha t * be p a / (ha t + be p a)) (cl p c k - bc p a k)) = hv p a t * cg p c a (t + 1) -/ rfl
lemma gcc_ok (c) (hc : c ∈ range (nc p)) (d) (hd : d ∈ range (nc p)) : GG (cell p c) (cell p d) = gcc p c d := by
  rw [GG_ap, gcc]; refine congrArg₂ _ (congrArg _ ?_) (sum_congr rfl fun t ht => congrArg _ (iB_W (cL F hp hc) (cL F hp hd) (ha_p F t ht)))
  --> ⊢ (ix (cell p c)) (cell p d) = if c = d then cv p c else 0
  rw [ix_ap]; split_ifs with h
  --> h : c = d  ⊢ ∫ (x : Space), ↑(cell p c) x * ↑(cell p d) x = cv p c
  · subst h; refine Eq.trans ?_ (iB_sep (cL F hp hc) (fun _ x => x) (fun _ _ => 1) (fun _ => hasDerivAt_id') (by fun_prop))
    --> hd : c ∈ range (nc p)
    --> ⊢ ∫ (x : Space), ↑(cell p c) x * ↑(cell p c) x = ∫ (x : Space), ↑(iB (cl p c) (ch p c)) x * (1 * 1 * 1)
    congr 1; ext x; /-> x : Space  ⊢ ↑(cell p c) x * ↑(cell p c) x = ↑(iB (cl p c) (ch p c)) x * (1 * 1 * 1) -/ by_cases a : x ∈ Bx (cl p c) (ch p c) <;> simp [cell, iB, a]
  --> h : ¬c = d  ⊢ ∫ (x : Space), ↑(cell p c) x * ↑(cell p d) x = 0
  · refine integral_eq_zero_of_ae (ae_of_all _ fun x => ?_)
    --> x : Space  ⊢ (fun x => ↑(cell p c) x * ↑(cell p d) x) x = 0 x
    by_cases a : x ∈ Bx (cl p c) (ch p c)
    --> a : x ∈ Bx (cl p c) (ch p c)
    · simp [cell0 F hp hc hd h a]
    --> a : x ∉ Bx (cl p c) (ch p c)
    · simp [cell, iB, a]
lemma step1a (u : SS) : (tau - theta) * KK u + kap * ip u u ≤ ip u (hh p u) + ∑ c ∈ range (nc p), cu p c / cv p c * ix (cell p c) (toX u)^2 := by
  have I : ∀ c (f : SS), Integrable fun x => (cell p c).1 x * f x^2 := fun c f => by simpa only [mX_ap, sq] using XI (cell p c) (mX f f)
  have P : ∀ x, (∑ c ∈ range (nc p), (cell p c).1 x ≤ 1) ∧ kap ≤ GS (vv p) x + ∑ c ∈ range (nc p), cu p c * (cell p c).1 x := fun x => by
    --> x : Space
    --> ⊢ ∑ c ∈ range (nc p), ↑(cell p c) x ≤ 1 ∧ kap ≤ GS (vv p) x + ∑ c ∈ range (nc p), cu p c * ↑(cell p c) x
    have T : kap ≤ GS (vv p) x ∨ _ ∧ ∃ c < nc p, _ ∧ _ ≤ GS (vv p) x := tree F hp (s := 0) (by simp) x
    --> T : kap ≤ GS (vv p) x ∨ 0 = 0 ∧ ∃ c < nc p, x ∈ Bx (cl p c) (ch p c) ∧ kap - cu p c ≤ GS (vv p) x
    by_cases h : ∃ c ∈ range (nc p), x ∈ Bx (cl p c) (ch p c)
    --> h : ∃ c ∈ range (nc p), x ∈ Bx (cl p c) (ch p c)
    · obtain ⟨c, hc, a⟩ := h
      --> c : ℕ;  hc : c ∈ range (nc p);  a : x ∈ Bx (cl p c) (ch p c)
      rw [sum_eq_single_of_mem c hc fun d hd h => cell0 F hp hc hd h.symm a, sum_eq_single_of_mem c hc fun d hd h => by rw [cell0 F hp hc hd h.symm a, mul_zero], show (cell p c).1 x = 1 from Set.indicator_of_mem a (fun _ => (1:ℝ))]
      --> ⊢ 1 ≤ 1 ∧ kap ≤ GS (vv p) x + cu p c * 1
      refine ⟨le_rfl, ?_⟩
      --> ⊢ kap ≤ GS (vv p) x + cu p c * 1
      rcases T with T | ⟨_, d, hd, b, T⟩
      --> T : kap ≤ GS (vv p) x
      · linarith [cU F hp hc]
      --> left✝ : 0 = 0;  d : ℕ;  hd : d < nc p;  b : x ∈ Bx (cl p d) (ch p d);  T : kap - cu p d ≤ GS (vv p) x
      · rw [disj F hp hc (mem_range.2 hd) a b]; /-> ⊢ kap ≤ GS (vv p) x + cu p d * 1 -/ linarith
    --> h : ¬∃ c ∈ range (nc p), x ∈ Bx (cl p c) (ch p c)
    · have z : ∀ c ∈ range (nc p), (cell p c).1 x = 0 := fun c hc => Set.indicator_of_notMem (f := fun _ => (1:ℝ)) (fun a => h ⟨c, hc, a⟩)
      rw [sum_eq_zero z, sum_eq_zero fun c hc => by rw [z c hc, mul_zero]]
      --> ⊢ 0 ≤ 1 ∧ kap ≤ GS (vv p) x + 0
      simpa using T.resolve_right fun ⟨_, c, hc, a, _⟩ => h ⟨c, mem_range.2 hc, a⟩
  have a := ((ip_H u u).mul kap).le ((hI (by simpa only [mS_ap u.hasTemperateGrowth] using TI (GS_T F (vv p)) (mS u u) : Integrable fun x => GS (vv p) x * (u x * u x))).add (HI.sum (range (nc p)) fun c _ => (hI (I c u)).mul (cu p c))) fun x => by
    --> x : Space
    --> ⊢ kap * (u x * u x) ≤ GS (vv p) x * (u x * u x) + ∑ i ∈ range (nc p), cu p i * (↑(cell p i) x * u x ^ 2)
    simp only [← mul_assoc (cu _ _), ← sum_mul]; /-> ⊢ kap * (u x * u x) ≤ GS (vv p) x * (u x * u x) + (∑ i ∈ range (nc p), cu p i * ↑(cell p i) x) * u x ^ 2 -/ nlinarith [(P x).2, sq_nonneg (u x)]
  --> a : kap * (ip u) u ≤ (∫ (x : Space), GS (vv p) x * (u x * u x)) + ∑ i ∈ range (nc p), cu p i * ∫ (x : Space), ↑(cell p i) x * u x ^ 2
  have b := sum_le_sum (s := univ) fun k _ => (HI.sum (range (nc p)) fun c _ => hI (I c (DD k u))).le (ip_H (DD k u) (DD k u)) fun x => by
    --> k : Fin 3;  x✝ : k ∈ univ;  x : Space
    --> ⊢ ∑ i ∈ range (nc p), ↑(cell p i) x * ((DD k) u) x ^ 2 ≤ ((DD k) u) x * ((DD k) u) x
    rw [← sum_mul]; /-> ⊢ (∑ i ∈ range (nc p), ↑(cell p i) x) * ((DD k) u) x ^ 2 ≤ ((DD k) u) x * ((DD k) u) x -/ nlinarith [(P x).1, sq_nonneg (DD k u x)]
  --> b : ∑ i, ∑ i_1 ∈ range (nc p), ∫ (x : Space), ↑(cell p i_1) x * ((DD i) u) x ^ 2 ≤ ∑ i, (ip ((DD i) u)) ((DD i) u)
  have c := sum_le_sum fun c hc => poinc (cU F hp hc) (cL F hp hc) (fun k hk => ((F.2.2.2.2.2.2.2.2.1 p hp c (mem_range.1 hc)).2 k hk).2) u
  --> c : ∑ i ∈ range (nc p), cu p i * ∫ (x : Space), ↑(iB (cl p i) (ch p i)) x * u x ^ 2 ≤ ∑ i ∈ range (nc p), ((cu p i / ∏ k ∈ range 3, (ch p i k - cl p i k)) * (ix (iB (cl p i) (ch p i))) (toX u) ^ 2 + theta * ∑ k, ∫ (x : Space), ↑(iB (cl p i) (ch p i)) x * ((DD k) u) x ^ 2)
  rw [sum_add_distrib, ← mul_sum, sum_comm] at c
  --> c : … ≤ ∑ x ∈ range (nc p), (cu p x / ∏ k ∈ range 3, (ch p x k - cl p x k)) * (ix (iB (cl p x) (ch p x))) (toX u) ^ 2 + theta * ∑ y, ∑ x ∈ range (nc p), ∫ (x_1 : Space), ↑(iB (cl p x) (ch p x)) x_1 * ((DD y) u) x_1 ^ 2
  rw [hh, Ho_ip _ (GS_T F _)]
  --> ⊢ … ≤ (tau * ∑ k, (ip ((DD k) u)) ((DD k) u) + ∫ (x : Space), GS (vv p) x * (u x * u x)) + …
  have b := mul_le_mul_of_nonneg_left b F.1.1.le
  --> b : theta * … ≤ theta * ∑ i, (ip ((DD i) u)) ((DD i) u)
  simp only [KK, cell, cv] at a b ⊢; /-> a : kap * (ip u) u ≤ … + ∑ i ∈ range (nc p), cu p i * ∫ (x : Space), ↑(iB (cl p i) (ch p i)) x * u x ^ 2;  b : theta * ∑ i, ∑ i_1 ∈ range (nc p), ∫ (x : Space), ↑(iB (cl p i_1) (ch p i_1)) x * ((DD i) u) x ^ 2 ≤ …  ⊢ (tau - theta) * ∑ k, (ip ((DD k) u)) ((DD k) u) + kap * (ip u) u ≤ … + ∑ c ∈ range (nc p), (cu p c / ∏ k ∈ range 3, (ch p c k - cl p c k)) * (ix (iB (cl p c) (ch p c))) (toX u) ^ 2 -/ linarith
lemma step1 (u : SS) : 0 ≤ ip u (hh p u) + big * ∑ i ∈ range nm, ip (rr p i) u^2 := by
  obtain ⟨y, hy⟩ : ∃ y : ℕ → ℝ, ∀ c, y c = cu p c / cv p c * ix (cell p c) (toX u) := ⟨_, fun _ => rfl⟩
  let z := fun i => ∑ c ∈ range (nc p), y c * mm p c i
  let A := ∑ c ∈ range (nc p), y c • cell p c
  let B := ∑ i ∈ range nm, z i • toX (rr p i)
  have g := green (F.2.1 6 (by simp)).1 (ha_p F) (sub_pos.2 F.1.2.1) F.1.2.2 (grnU F) (A - B) u
  --> g : 2 * (ix (A - B)) (toX u) ≤ (GG (A - B)) (A - B) + ((tau - theta) * KK u + kap * (ip u) u)
  have AA : GG A A = _ := bil GG _ _ _ _ _ _ (gcc_ok F hp)
  --> AA : (GG A) A = ∑ a ∈ range (nc p), y a * ∑ b ∈ range (nc p), y b * gcc p a b
  have BB : GG B B = _ := bil GG _ _ _ _ _ _ (m := fun i j => cG p j i) fun i _ j _ => by
    --> i : ℕ;  x✝¹ : i ∈ range nm;  j : ℕ;  x✝ : j ∈ range nm
    --> ⊢ (GG (toX (rr p i))) (toX (rr p j)) = cG p j i
    rw [GG_c]; simp only [rr, map_sum toX, map_smul toX]; /-> ⊢ (GG (∑ x ∈ range nb, co p j x • toX (bg p x))) (∑ x ∈ range nb, co p i x • toX (bg p x)) = cG p j i -/ exact bil GG _ _ _ _ _ _ (pG_ok F hp)
  --> BB : (GG B) B = ∑ a ∈ range nm, z a * ∑ b ∈ range nm, z b * cG p b a
  have BA : GG B A = _ := bil GG _ _ _ _ _ _ (m := fun i c => ∑ a ∈ range nb, co p i a * gcg p c a) fun i _ c hc => by
    --> i : ℕ;  x✝ : i ∈ range nm;  c : ℕ;  hc : c ∈ range (nc p)
    --> ⊢ (GG (toX (rr p i))) (cell p c) = ∑ a ∈ range nb, co p i a * gcg p c a
    rw [GG_c]; simp only [rr, map_sum, map_smul]; /-> ⊢ ∑ x ∈ range nb, co p i x • (GG (cell p c)) (toX (bg p x)) = ∑ a ∈ range nb, co p i a * gcg p c a -/ exact sum_congr rfl fun a h => by rw [gcg_ok F hp hc h]; /-> a : ℕ;  h : a ∈ range nb  ⊢ co p i a • gcg p c a = co p i a * gcg p c a -/ rfl
  --> BA : (GG B) A = ∑ a ∈ range nm, z a * ∑ b ∈ range (nc p), y b * ∑ a_1 ∈ range nb, co p a a_1 * gcg p b a_1
  have q : 0 ≤ QF _ y _ := F.2.2.2.2.2.2.2.2.2.2.2.2.2.2.1 p hp y
  --> q : 0 ≤ QF (nc p) y fun c d => (if c = d then cv p c / cu p c else 0) - gcc p c d - ∑ i ∈ range nm, zz p c i * mm p d i
  rw [QF_sub, QF_sub, QF_r, QF_eq _ _ (gcc p), ← AA] at q
  --> q : 0 ≤ (QF (nc p) y fun c d => if c = d then cv p c / cu p c else 0) - (GG A) A - ∑ k ∈ range nm, (∑ i ∈ range (nc p), y i * zz p i k) * ∑ i ∈ range (nc p), y i * mm p i k
  have e1 : QF (nc p) y (fun c d => if c = d then cv p c / cu p c else 0) = ix A (toX u) := by
    rw [LinearMap.map_sum₂]; refine sum_congr rfl fun c hc => ?_
    --> c : ℕ;  hc : c ∈ range (nc p)
    --> ⊢ ∑ j ∈ range (nc p), y c * (fun c d => …) c j * y j = (ix (y c • cell p c)) (toX u)
    have := cU F hp hc
    --> this : 0 < cu p c
    simp only [mul_ite, ite_mul, mul_zero, zero_mul, sum_ite_eq, hc, if_true, LinearMap.map_smul₂, smul_eq_mul, hy]; /-> ⊢ cu p c / cv p c * (ix (cell p c)) (toX u) * (cv p c / cu p c) * (cu p c / cv p c * (ix (cell p c)) (toX u)) = cu p c / cv p c * (ix (cell p c)) (toX u) * (ix (cell p c)) (toX u) -/ field_simp
  have e2 : ∑ i ∈ range nm, (∑ c ∈ range (nc p), y c * zz p c i) * z i = GG B B - 2 * GG B A + ∑ i ∈ range nm, z i^2 / big := by
    rw [BB, BA, mul_sum, ← sum_sub_distrib, ← sum_add_distrib]; refine sum_congr rfl fun i _ => ?_
    --> i : ℕ;  x✝ : i ∈ range nm
    --> ⊢ … = z i * ∑ b ∈ range nm, z b * cG p b i - 2 * (z i * ∑ b ∈ range (nc p), y b * ∑ a ∈ range nb, co p i a * gcg p b a) + z i ^ 2 / ↑big
    simp only [zz, mul_add, mul_sub, sum_add_distrib, sum_sub_distrib, sw _ _ y (mm p), mul_left_comm _ (2:ℝ), ← mul_sum, ← mul_div_assoc, ← sum_div, z]; ring
  have e3 : 2 * ix B (toX u) ≤ ∑ i ∈ range nm, z i^2 / big + big * ∑ i ∈ range nm, ip (rr p i) u^2 := by
    rw [LinearMap.map_sum₂, mul_sum, mul_sum, ← sum_add_distrib]; refine sum_le_sum fun i _ => ?_
    --> i : ℕ;  x✝ : i ∈ range nm
    --> ⊢ 2 * (ix (z i • toX (rr p i))) (toX u) ≤ z i ^ 2 / ↑big + ↑big * (ip (rr p i)) u ^ 2
    rw [LinearMap.map_smul₂, ix_S, smul_eq_mul, big]; push_cast; /-> ⊢ 2 * (z i * (ip (rr p i)) u) ≤ z i ^ 2 / 10000 + 10000 * (ip (rr p i)) u ^ 2 -/ linarith [sq_nonneg (z i - 10000 * ip (rr p i) u)]
  have e4 : ix A (toX u) = ∑ c ∈ range (nc p), cu p c / cv p c * ix (cell p c) (toX u)^2 := by
    simp only [A, LinearMap.map_sum₂, LinearMap.map_smul₂, hy, smul_eq_mul, sq, mul_assoc]
  simp only [map_sub, LinearMap.sub_apply, GG_c A B] at g
  --> g : 2 * ((ix A) (toX u) - (ix B) (toX u)) ≤ (GG A) A - (GG B) A - ((GG B) A - (GG B) B) + …
  rw [e1, e2] at q
  --> q : 0 ≤ (ix A) (toX u) - (GG A) A - ((GG B) B - 2 * (GG B) A + ∑ i ∈ range nm, z i ^ 2 / ↑big)
  linarith [step1a F hp u]
lemma hh_c (f h) : ip f (hh p h) = ip h (hh p f) := Ho_c _ (GS_T F _) _ _
lemma pr_g {a b} (h : a ∈ range nb) (k : b ∈ range nb) (x) : ga (be p a) (pt (bc p a)) x * ga (be p b) (pt (bc p b)) x = pk p a b * ga (be p a + be p b) (pt (pc p a b)) x := by
  rw [ga_mul (add_pos (be_p F hp h) (be_p F hp k)).ne', dd_pt]; /-> ⊢ rexp (-(be p a * be p b / (be p a + be p b) * ∑ k ∈ range 3, (bc p a k - bc p b k) ^ 2)) * ga (be p a + be p b) (mid (be p a) (be p b) (pt (bc p a)) (pt (bc p b))) x = … -/ rfl
lemma pH_ok (a) (h : a ∈ range nb) (b) (k : b ∈ range nb) : ip (bg p a) (hh p (bg p b)) = pH p a b := by
  wlog l : b ≤ a generalizing a b
  --> this : ∀ a ∈ range nb, ∀ b ∈ range nb, b ≤ a → (ip (bg p a)) ((hh p) (bg p b)) = pH p a b;  l : ¬b ≤ a
  · rw [hh_c F hp, this b k a h (by omega), pH, pH, if_neg l, if_pos (by omega)]
  --> l : b ≤ a
  have s := add_pos (be_p F hp h) (be_p F hp k)
  --> s : 0 < be p a + be p b
  refine ((((lt_H s tau (be p b) (pt (pc p a b)) (pt (bc p b))).add (HI.sum (range 326) fun j _ => (ov_H (add_pos_of_pos_of_nonneg s (db_nn F j)) (pt (pc p a b)) (RR (cen j))).mul (vv p j))).mul (pk p a b)).c (fun x => ?_) ?_).2
  --> x : Space
  --> ⊢ (bg p a) x * ((hh p) (bg p b)) x = pk p a b * (tau * (6 * be p b - 4 * be p b ^ 2 * dd x (pt (bc p b))) * ga (be p a + be p b) (pt (pc p a b)) x + ∑ i ∈ range 326, vv p i * (ga (be p a + be p b) (pt (pc p a b)) x * ga (db i) (RR (cen i)) x))
  · rw [bg_ap F hp h, hh, bg, Ho_g _ (GS_T F _) (be_p F hp k), mul_left_comm, pr_g F hp h k]
    --> ⊢ (… + GS (vv p) x) * (pk p a b * …) = pk p a b * (tau * (6 * be p b - 4 * be p b ^ 2 * dd x (pt (bc p b))) * … + ∑ i ∈ range 326, vv p i * (ga (be p a + be p b) (pt (pc p a b)) x * ga (db i) (RR (cen i)) x))
    simp only [GS, gd, mul_left_comm (vv _ _), ← mul_sum]; /-> ⊢ (… + ∑ j ∈ range 326, vv p j * ga (db j) (RR (cen j)) x) * … = pk p a b * (… + … * ∑ i ∈ range 326, vv p i * ga (db i) (RR (cen i)) x) -/ ring
  --> ⊢ pH p a b = pk p a b * (vol (be p a + be p b) * (tau * (6 * be p b - 4 * be p b ^ 2 * (3 / (2 * (be p a + be p b)) + dd (pt (pc p a b)) (pt (bc p b))))) + ∑ i ∈ range 326, vv p i * ov (be p a + be p b) (db i) (dd (pt (pc p a b)) (RR (cen i))))
  · simp only [pH, tH, if_pos l, RR, dd_pt, pl, pd, Numerics.lt]
lemma pVV_ok {a b} (s : 0 < be p a + be p b) : HI (fun x => GS (vv p) x * GS (vv p) x * ga (be p a + be p b) (pt (pc p a b)) x) (pVV p a b) := by
  have T : ∀ {s b c : ℝ} (P B C), 0 < s → 0 ≤ b → 0 ≤ c → HI (fun x => ga s P x * ga b B x * ga c C x) (vol (s+b+c) * (exp (-(s*b*dd P B) * (1/(s+b+c))) * exp (-(s*c*dd P C) * (1/(s+c+b))) * exp (-(b*c*dd B C/(s+b+c))))) := by
    intro s b c P B C _ _ _
    --> s✝ : 0 < be p a + be p b✝;  s b c : ℝ;  P B C : Space;  a✝² : 0 < s;  a✝¹ : 0 ≤ b;  a✝ : 0 ≤ c
    refine ((ov_H (a := s+b) (b := c) (by positivity) (mid s b P B) C).mul (exp (-(s*b/(s+b) * dd P B)))).c (fun x => by rw [ga_mul (by positivity), mul_assoc]) ?_
    --> ⊢ vol (s + b + c) * … = rexp (-(s * b / (s + b) * dd P B)) * ov (s + b) c (dd (mid s b P B) C)
    rw [ov, mul_left_comm (exp _), add_right_comm s c b]; simp only [← exp_add]; congr 2; simp only [dd_eq, mid]; field_simp; ring
  refine (HI.sum (range 326) fun i _ => HI.sum (range (i+1)) fun j _ => (T (pt (pc p a b)) (RR (cen i)) (RR (cen j)) s (db_nn F i) (db_nn F j)).mul (2 * wt i j * vv p i * vv p j)).c (fun x => ?_) (sum_congr rfl fun i _ => sum_congr rfl fun j hj => ?_)
  --> x : Space
  --> ⊢ … = ∑ i ∈ range 326, ∑ i_1 ∈ range (i + 1), 2 * wt i i_1 * vv p i * vv p i_1 * (ga (be p a + be p b) (pt (pc p a b)) x * ga (db i) (RR (cen i)) x * ga (db i_1) (RR (cen i_1)) x)
  · rw [GS, sum_mul_sum, tri]; simp only [sum_mul]; /-> ⊢ ∑ x_1 ∈ range 326, ∑ i ∈ range (x_1 + 1), wt x_1 i * (vv p x_1 * gd x_1 x * (vv p i * gd i x) + vv p i * gd i x * (vv p x_1 * gd x_1 x)) * … = … -/ exact sum_congr rfl fun _ _ => sum_congr rfl fun _ _ => by simp only [gd]; /-> x✝² : x✝³ ∈ range 326;  x✝ : x✝¹ ∈ range (x✝³ + 1)  ⊢ wt x✝³ x✝¹ * (vv p x✝³ * ga (db x✝³) (RR (cen x✝³)) x * (vv p x✝¹ * ga (db x✝¹) (RR (cen x✝¹)) x) + vv p x✝¹ * ga (db x✝¹) (RR (cen x✝¹)) x * (vv p x✝³ * ga (db x✝³) (RR (cen x✝³)) x)) * … = 2 * wt x✝³ x✝¹ * vv p x✝³ * vv p x✝¹ * (… * ga (db x✝³) (RR (cen x✝³)) x * ga (db x✝¹) (RR (cen x✝¹)) x) -/ ring
  --> i : ℕ;  x✝ : i ∈ range 326;  j : ℕ;  hj : j ∈ range (i + 1)  ⊢ (long)
  · simp only [tt, tv, if_pos (mem_range_succ_iff.1 hj), RR, dd_pt, pd, dist2, db, be]; ring
lemma pR_ok (a) (h : a ∈ range nb) (b) (k : b ∈ range nb) : ip (hh p (bg p a)) (hh p (bg p b)) = pR p a b := by
  wlog l : b ≤ a generalizing a b
  --> this : ∀ a ∈ range nb, ∀ b ∈ range nb, b ≤ a → (ip ((hh p) (bg p a))) ((hh p) (bg p b)) = pR p a b
  --> l : ¬b ≤ a
  · rw [ip_c, this b k a h (by omega), pR, pR, if_neg l, if_pos (by omega)]
  --> l : b ≤ a
  have s := add_pos (be_p F hp h) (be_p F hp k)
  --> s : 0 < be p a + be p b
  let L := fun c x => tau * (6 * be p c - 4 * be p c^2 * dd x (pt (bc p c)))
  let P := pt (pc p a b)
  have M : ∀ c, HI (fun x => L c x * ga (be p a + be p b) P x * GS (vv p) x) (∑ j ∈ range 326, vv p j * ov (be p a + be p b) (db j) (pd p a b (cen j)) * pl2 p a b c j) := fun c => by
    --> c : ℕ
    --> ⊢ HI (fun x => L c x * ga (be p a + be p b) P x * GS (vv p) x) (∑ j ∈ range 326, vv p j * ov (be p a + be p b) (db j) (pd p a b (cen j)) * pl2 p a b c j)
    simp only [GS, mul_sum]; refine HI.sum _ fun j _ => ?_
    --> j : ℕ;  x✝ : j ∈ range 326
    --> ⊢ HI (fun x => L c x * ga (be p a + be p b) P x * (vv p j * gd j x)) (… * pl2 p a b c j)
    have t := add_pos_of_pos_of_nonneg s (db_nn F j)
    --> t : 0 < be p a + be p b + db j
    refine ((lt_H t tau (be p c) (mid (be p a + be p b) (db j) P (RR (cen j))) (pt (bc p c))).mul (vv p j * exp (-((be p a + be p b) * db j / (be p a + be p b + db j) * dd P (RR (cen j)))))).c (fun x => ?_) ?_
    --> x : Space
    --> ⊢ … = vv p j * rexp (-((be p a + be p b) * db j / (be p a + be p b + db j) * dd P (RR (cen j)))) * (tau * (6 * be p c - 4 * be p c ^ 2 * dd x (pt (bc p c))) * ga (be p a + be p b + db j) (mid (be p a + be p b) (db j) P (RR (cen j))) x)
    · rw [mul_mul_mul_comm, gd, ga_mul t.ne']; simp only [L]; /-> ⊢ … * vv p j * (rexp (-((be p a + be p b) * db j / (be p a + be p b + db j) * dd P (RR (cen j)))) * …) = vv p j * rexp (-((be p a + be p b) * db j / (be p a + be p b + db j) * dd P (RR (cen j)))) * (tau * (6 * be p c - 4 * be p c ^ 2 * dd x (pt (bc p c))) * ga (be p a + be p b + db j) (mid (be p a + be p b) (db j) P (RR (cen j))) x) -/ ring
    --> ⊢ … * pl2 p a b c j = vv p j * rexp (-((be p a + be p b) * db j / (be p a + be p b + db j) * dd P (RR (cen j)))) * (vol (be p a + be p b + db j) * (tau * (6 * be p c - 4 * be p c ^ 2 * (3 / (2 * (be p a + be p b + db j)) + dd (mid (be p a + be p b) (db j) P (RR (cen j))) (pt (bc p c))))))
    · simp only [P, RR, mid_pt, dd_pt, ov, pd, pl2, Numerics.lt]; ring
  have N := ((((lt_H s tau (be p b) P (pt (bc p b))).mul (tau*6*be p a)).sub ((mo2 s P (pt (bc p a))).mul (tau^2*24*be p a^2*be p b))).add ((mo4 s P (pt (bc p a)) (pt (bc p b))).mul ((4*tau*be p a*be p b)^2)))
  refine ((((N.add ((M a).add (M b))).add (pVV_ok F hp s)).mul (pk p a b)).c (fun x => ?_) ?_).2
  --> x : Space  ⊢ (long)
  · rw [hh, bg, bg, Ho_g _ (GS_T F _) (be_p F hp k), Ho_g _ (GS_T F _) (be_p F hp h), mul_mul_mul_comm, pr_g F hp h k]; simp only [L, P]; ring
  · simp only [pR, tR, if_pos l]; congr 3
    · simp only [P, dd_pt, pl, Numerics.lt, pt_ap, Fin.sum_univ_eq_sum_range fun k => (pc p a b k - bc p a k) * (pc p a b k - bc p b k)]; ring
    --> ⊢ ∑ j ∈ range 326, vv p j * ov (be p a + be p b) (db j) (pd p a b (cen j)) * (pl2 p a b a j + pl2 p a b b j) = ∑ j ∈ range 326, vv p j * ov (be p a + be p b) (db j) (pd p a b (cen j)) * pl2 p a b a j + ∑ j ∈ range 326, vv p j * ov (be p a + be p b) (db j) (pd p a b (cen j)) * pl2 p a b b j
    · simp only [mul_add, sum_add_distrib]
lemma onebody : ∃ f : ℕ → SS, ∑ k ∈ range nf, ip (f k) (f k) = trf p ∧ ∀ u, 0 ≤ ip u (hh p u) + gap p * ip u u + ∑ k ∈ range nf, ip (f k) u^2 := by
  have hx : ∀ i, hh p (xx p i) = ∑ a ∈ range nb, cx p i a • hh p (bg p a) := by simp [xx]
  have hH : ∀ i j, ip (rr p i) (hh p (xx p j)) = cH p i j := fun i j => by rw [hx]; /-> i j : ℕ  ⊢ (ip (rr p i)) (∑ a ∈ range nb, cx p j a • (hh p) (bg p a)) = cH p i j -/ exact bil ip _ _ _ _ _ _ (pH_ok F hp)
  have xH' : ∀ i j, ip (xx p i) (hh p (xx p j)) = xH p i j := fun i j => by rw [hx]; /-> i j : ℕ  ⊢ (ip (xx p i)) (∑ a ∈ range nb, cx p j a • (hh p) (bg p a)) = xH p i j -/ exact bil ip _ _ _ _ _ _ (pH_ok F hp)
  have xS' : ∀ i j, ip (rr p j) (xx p i) = xS p i j := fun i j => (ip_c _ _).trans (bil ip _ _ _ _ _ _ (pS_ok F hp))
  let e := fun i => if i < nm then rr p i else hh p (xx p (i - nm))
  have G : ∀ i j, ip (e i) (e j) = gam p i j := fun i j => by
    --> i j : ℕ  ⊢ (ip (e i)) (e j) = gam p i j
    simp only [e, gam]; split_ifs
    --> h✝¹ : i < nm;  h✝ : j < nm  ⊢ (ip (rr p i)) (rr p j) = cS p i j
    · exact bil ip _ _ _ _ _ _ (pS_ok F hp)
    --> h✝¹ : i < nm;  h✝ : ¬j < nm  ⊢ (ip (rr p i)) ((hh p) (xx p (j - nm))) = cH p i (j - nm)
    · exact hH _ _
    --> h✝¹ : ¬i < nm;  h✝ : j < nm  ⊢ (ip ((hh p) (xx p (i - nm)))) (rr p j) = cH p j (i - nm)
    · rw [ip_c, hH]
    --> h✝¹ : ¬i < nm;  h✝ : ¬j < nm
    --> ⊢ (ip ((hh p) (xx p (i - nm)))) ((hh p) (xx p (j - nm))) = cR p (i - nm) (j - nm)
    · rw [hx, hx]; /-> ⊢ (ip (∑ a ∈ range nb, cx p (i - nm) a • (hh p) (bg p a))) (∑ a ∈ range nb, cx p (j - nm) a • (hh p) (bg p a)) = cR p (i - nm) (j - nm) -/ exact bil ip _ _ _ _ _ _ (pR_ok F hp)
  have B := fun x y : ℕ → ℝ => bil ip (range (nm+nm)) (range (nm+nm)) x y e e fun i _ j _ => G i j
  --> B : ∀ (x y : ℕ → ℝ), (ip (∑ a ∈ range (nm + nm), x a • e a)) (∑ b ∈ range (nm + nm), y b • e b) = ∑ a ∈ range (nm + nm), x a * ∑ b ∈ range (nm + nm), y b * gam p a b
  refine ⟨fun k => ∑ a ∈ range (nm+nm), ff p k a • e a, sum_congr rfl fun _ _ => B _ _, fun u => ?_⟩
  --> u : SS  ⊢ 0 ≤ … + ∑ k ∈ range nf, (ip ((fun k => ∑ a ∈ range (nm + nm), ff p k a • e a) k)) u ^ 2
  let z := fun i => ip (e i) u
  have lin : ∀ x : ℕ → ℝ, ip (∑ a ∈ range (nm+nm), x a • e a) u = ∑ a ∈ range (nm+nm), z a * x a := fun x => by simp [z, mul_comm]
  have q : 0 ≤ QF _ z _ := (F.2.2.2.2.2.2.2.2.2.2.2.2.2.2.2.1 p hp).2.1 z
  --> q : 0 ≤ QF (nm + nm) z fun i j => qq p i j + gap p * (2 * ww p i j - ∑ a ∈ range (nm + nm), ww p i a * gw p a j) + ∑ k ∈ range nf, ff p k i * ff p k j
  rw [QF_add, QF_add, QF_mul, QF_sub, QF_mul, QF_r _ _ (range nf)] at q
  --> q : 0 ≤ QF (nm + nm) z (qq p) + gap p * (2 * QF (nm + nm) z (ww p) - QF (nm + nm) z fun i j => …) + ∑ k ∈ range nf, (∑ i ∈ range (nm + nm), z i * ff p k i) * ∑ i ∈ range (nm + nm), z i * ff p k i
  let w := ∑ i ∈ range (nm+nm), z i • ∑ a ∈ range (nm+nm), ww p i a • e a
  have w1 : ip w w ≤ QF (nm+nm) z fun i j => ∑ a ∈ range (nm+nm), ww p i a * gw p a j := by
    have k : 0 ≤ QF _ _ _ := (F.2.2.2.2.2.2.2.2.2.2.2.2.2.2.2.1 p hp).2.2 fun a => ∑ i ∈ range (nm+nm), z i * ww p i a
    --> k : 0 ≤ QF (nm + nm) (fun i => ∑ i_1 ∈ range (nm + nm), z i_1 * ww p i_1 i) fun i j => gu p i j - gam p i j
    rw [QF_sub, sub_nonneg, QF_eq, ← B] at k
    --> k : (ip (∑ a ∈ range (nm + nm), (∑ i ∈ range (nm + nm), z i * ww p i a) • e a)) (∑ b ∈ range (nm + nm), (∑ i ∈ range (nm + nm), z i * ww p i b) • e b) ≤ QF (nm + nm) … (gu p)
    have : w = ∑ a ∈ range (nm+nm), (∑ i ∈ range (nm+nm), z i * ww p i a) • e a := by
      simp only [w, smul_sum, sum_smul, mul_smul]; /-> ⊢ ∑ x ∈ range (nm + nm), ∑ x_1 ∈ range (nm + nm), z x • ww p x x_1 • e x_1 = ∑ x ∈ range (nm + nm), ∑ x_1 ∈ range (nm + nm), z x_1 • ww p x_1 x • e x -/ exact sum_comm
    rw [this]; refine k.trans_eq ?_
    --> ⊢ QF (nm + nm) (fun i => ∑ i_1 ∈ range (nm + nm), z i_1 * ww p i_1 i) (gu p) = …
    rw [QF_r, QF_eq]; /-> ⊢ ∑ i ∈ range (nm + nm), (∑ i_1 ∈ range (nm + nm), z i_1 * ww p i_1 i) * ∑ j ∈ range (nm + nm), (∑ i ∈ range (nm + nm), z i * ww p i j) * gu p i j = ∑ k ∈ range (nm + nm), (∑ i ∈ range (nm + nm), z i * ww p i k) * ∑ i ∈ range (nm + nm), z i * gw p k i -/ simp only [gw, sw _ _ z (ww p)]
  have w1 := mul_le_mul_of_nonneg_left w1 (F.2.2.2.2.2.2.2.2.2.2.2.2.2.2.2.1 p hp).1.le
  --> w1 : gap p * (ip w) w ≤ gap p * QF (nm + nm) z fun i j => ∑ a ∈ range (nm + nm), ww p i a * gw p a j
  have w2 : ip w u = QF (nm+nm) z (ww p) := by
    rw [QF_eq, LinearMap.map_sum₂]; /-> ⊢ ∑ i ∈ range (nm + nm), (ip (z i • ∑ a ∈ range (nm + nm), ww p i a • e a)) u = ∑ i ∈ range (nm + nm), z i * ∑ j ∈ range (nm + nm), z j * ww p i j -/ simp only [LinearMap.map_smul₂, lin, smul_eq_mul]
  have w3 := mul_nonneg (F.2.2.2.2.2.2.2.2.2.2.2.2.2.2.2.1 p hp).1.le (ip_nn (u - w))
  --> w3 : 0 ≤ gap p * (ip (u - w)) (u - w)
  let v := ∑ i ∈ range nm, z i • xx p i
  have s := step1 F hp (u - v)
  --> s : 0 ≤ (ip (u - v)) ((hh p) (u - v)) + ↑big * ∑ i ∈ range nm, (ip (rr p i)) (u - v) ^ 2
  have v0 : hh p v = ∑ i ∈ range nm, z i • hh p (xx p i) := by simp [v]
  have v1 : ip v (hh p v) = QF nm z (xH p) := by rw [QF_eq, v0]; /-> ⊢ (ip v) (∑ i ∈ range nm, z i • (hh p) (xx p i)) = ∑ i ∈ range nm, z i * ∑ j ∈ range nm, z j * xH p i j -/ exact bil ip _ _ _ _ _ _ fun i _ j _ => xH' i j
  have v2 : ∑ k ∈ range nm, ip (rr p k) (u - v)^2 = QF nm z fun i j => ∑ k ∈ range nm, ds p k i * ds p k j := by
    rw [QF_r]; refine sum_congr rfl fun k hk => ?_
    --> k : ℕ;  hk : k ∈ range nm
    --> ⊢ (ip (rr p k)) (u - v) ^ 2 = (∑ i ∈ range nm, z i * ds p k i) * ∑ i ∈ range nm, z i * ds p k i
    rw [← sq]; congr 1
    --> ⊢ (ip (rr p k)) (u - v) = ∑ i ∈ range nm, z i * ds p k i
    simp [v, ds, mul_sub, xS', mem_range.1 hk]; /-> ⊢ (ip (rr p k)) u = z k -/ simp [z, e, mem_range.1 hk]
  have v3 : QF (nm+nm) z (qq p) = 2 * ip u (hh p v) + QF nm z fun i j => (-1) * xH p i j - big * ∑ k ∈ range nm, ds p k i * ds p k j := by
    rw [QF, sum_range_add, QF, v0, map_sum, mul_sum, ← sum_add_distrib, ← sum_add_distrib]; refine sum_congr rfl fun i hi => ?_
    --> i : ℕ;  hi : i ∈ range nm
    --> ⊢ ∑ j ∈ range (nm + nm), z i * qq p i j * z j + ∑ j ∈ range (nm + nm), z (nm + i) * qq p (nm + i) j * z j = 2 * (ip u) (z i • (hh p) (xx p i)) + ∑ j ∈ range nm, z i * (-1 * xH p i j - …) * z j
    have hi := mem_range.1 hi
    --> hi : i < nm
    rw [sum_eq_zero (f := fun j => z (nm+i) * _ * _) (by simp [qq]), add_zero, sum_range_add, add_comm]; congr 1
    --> ⊢ ∑ x ∈ range nm, z i * qq p i (nm + x) * z (nm + x) = 2 * (ip u) (z i • (hh p) (xx p i))
    · simp [qq, hi]; simp [z, e, ip_c u]; /-> ⊢ (ip (if i < nm then rr p i else (hh p) (xx p (i - nm)))) u * 2 * (ip ((hh p) (xx p i))) u = 2 * ((ip (if i < nm then rr p i else (hh p) (xx p (i - nm)))) u * (ip ((hh p) (xx p i))) u) -/ ring
    --> ⊢ ∑ x ∈ range nm, z i * qq p i x * z x = …
    · exact sum_congr rfl fun j hj => by simp [qq, hi, mem_range.1 hj]
  rw [QF_sub, QF_mul, QF_mul] at v3
  --> v3 : QF (nm + nm) z (qq p) = 2 * (ip u) ((hh p) v) + (-1 * QF nm z (xH p) - ↑big * QF nm z fun i j => ∑ k ∈ range nm, ds p k i * ds p k j)
  rw [v2] at s
  --> s : 0 ≤ (ip (u - v)) ((hh p) (u - v)) + ↑big * QF nm z fun i j => ∑ k ∈ range nm, ds p k i * ds p k j
  simp only [map_sub, LinearMap.sub_apply, ip_c u w, hh_c F hp v u] at s w3
  --> s : 0 ≤ (ip u) ((hh p) u) - (ip u) ((hh p) v) - ((ip u) ((hh p) v) - (ip v) ((hh p) v)) + …
  --> w3 : 0 ≤ gap p * ((ip u) u - (ip w) u - ((ip w) u - (ip w) w))
  rw [← w2] at q
  --> q : 0 ≤ QF (nm + nm) z (qq p) + gap p * (2 * (ip w) u - …) + …
  simp only [lin, sq]; /-> ⊢ 0 ≤ … + ∑ x ∈ range nf, (∑ a ∈ range (nm + nm), z a * ff p x a) * ∑ a ∈ range (nm + nm), z a * ff p x a -/ linarith
end
end
noncomputable section
lemma pt_v (f) : pt f = !₂[f 0, f 1, f 2] := by ext k; fin_cases k <;> rfl
lemma nuc_eq : nuclei = (List.range 8).map fun i => (chg i, RR i) := by
  simp [nuclei, List.range_succ, RR, pt_v, chg, ql, Numerics.pos]
lemma sol_eq : solvent = (List.range 15).map fun i => (chg (8+i), RR (8+i)) := by
  simp [solvent, List.range_succ, RR, pt_v, chg, ql, Numerics.pos]
lemma lsum (n) (f : ℕ → ℝ) : ((List.range n).map f).sum = ∑ i ∈ range n, f i := rfl
lemma dist2_eq (i j) : dist2 i j = dd (RR i) (RR j) := (dd_pt _ _).symm
lemma enn_eq : nuclearRepulsion nuclei = enn := by
  simp [nuc_eq, List.range_succ, nuclearRepulsion, enn, sum_range_succ, dist2_eq, dd, add_assoc]
lemma chg_nn {i} (h : i ∈ range 8) : 0 ≤ chg i := by fin_cases h <;> norm_num [chg, ql]
lemma chg_s : ∑ i ∈ range 8, chg i = 33 := by norm_num [sum_range_succ, chg, ql]
def phi (x : Space) := ∑ j ∈ range 15, chg (8+j) * cou 1 ‖x - RR (8+j)‖
lemma phi_eq (x) : softPotential solvent x = phi x := by
  simp only [softPotential, sol_eq, List.map_map, lsum, Function.comp, phi, cou, mul_one_div]
@[fun_prop] lemma phi_c : Continuous phi := continuous_finsetSum _ fun _ _ => continuous_const.mul (continuous_const.div (by fun_prop) fun _ => by positivity)
def U1 (l : ℝ) (x : Space) := ∑ a ∈ range 8, -chg a * (1 / ‖x - RR a‖) + ∑ j ∈ range 15, -(l * chg (8+j)) * cou 1 ‖x - RR (8+j)‖
lemma U1_eq (l x) : U1 l x = -∑ a ∈ range 8, chg a * (1 / ‖x - RR a‖) - l * phi x := by
  simp only [U1, phi, neg_mul, sum_neg_distrib, mul_sum, mul_assoc]; /-> ⊢ -∑ x_1 ∈ range 8, chg x_1 * (1 / ‖x - RR x_1‖) + -∑ x_1 ∈ range 15, l * (chg (8 + x_1) * cou 1 ‖x - RR (8 + x_1)‖) = … - ∑ i ∈ range 15, l * (chg (8 + i) * cou 1 ‖x - RR (8 + i)‖) -/ ring
def Pot (l : ℝ) (x : Cf 32) := enn + l * cnuc + ∑ i, U1 l (x i) + ∑ i, ∑ j ∈ Iio i, 1 / ‖x i - x j‖
lemma Pot_eq (l x) : Pot l x = coulomb nuclei x + nuclearRepulsion nuclei + l * electrostatic (softPotential solvent) nuclei x := by
  have : cnuc = ∑ i ∈ range 8, chg i * phi (RR i) := by simp only [cnuc, phi, cou, dist2_eq, dd, mul_one_div]
  rw [enn_eq]
  --> ⊢ Pot l x = coulomb nuclei x + enn + l * electrostatic (softPotential solvent) nuclei x
  simp only [Pot, this, U1_eq, coulomb, electrostatic, phi_eq, nuc_eq, List.map_map, lsum, Function.comp, mul_one_div, sum_sub_distrib, sum_neg_distrib, ← mul_sum]; /-> ⊢ enn + l * ∑ i ∈ range 8, chg i * phi (RR i) + (-∑ x_1, ∑ x_2 ∈ range 8, chg x_2 / ‖x x_1 - RR x_2‖ - l * ∑ i, phi (x i)) + ∑ i, ∑ j < i, 1 / ‖x i - x j‖ = ∑ i, ∑ j < i, 1 / ‖x i - x j‖ - ∑ x_1, ∑ x_2 ∈ range 8, chg x_2 / ‖x x_1 - RR x_2‖ + enn + l * (∑ i ∈ range 8, chg i * phi (RR i) - ∑ i, phi (x i)) -/ ring
lemma Pot_H {ψ} (G : Gd ψ) (l) : HI (fun x => Pot l x * ψ x^2) (mean (Pot l) ψ) := by
  refine hI (((G.N.mul (enn + l*cnuc)).add ((HI.sum univ fun i _ => ((HI.sum (Iio i) fun j hj => hI (G.coul i (· j) (by fun_prop) fun x z => Function.update_of_ne (mem_Iio.1 hj).ne _ _)).sub (HI.sum (range 8) fun a _ => (hI (G.coul i (fun _ => RR a) (by fun_prop) fun _ _ => rfl)).mul (chg a))).sub (G.m (f := fun x => l * phi (x i)) (by fun_prop))))).cg fun x => ?_).1
  --> x : Cf 32
  --> ⊢ Pot l x * ψ x ^ 2 = (enn + l * cnuc) * ψ x ^ 2 + ∑ i, (∑ i_1 < i, 1 / ‖x i - x i_1‖ * ψ x ^ 2 - ∑ i_1 ∈ range 8, chg i_1 * (1 / ‖x i - RR i_1‖ * ψ x ^ 2) - l * phi (x i) * ψ x ^ 2)
  simp only [Pot, U1_eq, ← mul_assoc, ← sum_mul, sum_sub_distrib, sum_neg_distrib]; /-> ⊢ (enn + l * cnuc + (-∑ x_1, ∑ a ∈ range 8, chg a * (1 / ‖x x_1 - RR a‖) - ∑ x_1, l * phi (x x_1)) + ∑ i, ∑ j < i, 1 / ‖x i - x j‖) * ψ x ^ 2 = (enn + l * cnuc) * ψ x ^ 2 + ((∑ i, ∑ i_1 < i, 1 / ‖x i - x i_1‖) * ψ x ^ 2 - (∑ i, ∑ i_1 ∈ range 8, chg i_1 * (1 / ‖x i - RR i_1‖)) * ψ x ^ 2 - (∑ x_1, l * phi (x x_1)) * ψ x ^ 2) -/ ring
lemma ae_ok {n} : ∀ᵐ x : Cf n, ∀ i, (∀ a, 0 < ‖x i - RR a‖) ∧ ∀ j ∈ Iio i, 0 < ‖x i - x j‖ := by
  simp only [ae_all_iff, Filter.eventually_and, norm_sub_pos_iff]
  --> ⊢ ∀ (i : Fin (n + 1)), (∀ (i_1 : ℕ), ∀ᵐ (a : Cf n), a i ≠ RR i_1) ∧ ∀ i_1 ∈ Iio i, ∀ᵐ (a : Cf n), a i ≠ a i_1
  refine fun i => ⟨fun a => Measure.ae_eval_ne _ _ _, fun j hj => ?_⟩
  --> i j : Fin (n + 1);  hj : j ∈ Iio i  ⊢ ∀ᵐ (a : Cf n), a i ≠ a j
  have := Measure.addHaar_submodule (volume : Measure (Cf n)) (LinearMap.eqLocus (LinearMap.proj i : Cf n →ₗ[ℝ] Space) (LinearMap.proj j)) fun h => by
    --> h : (LinearMap.proj i).eqLocus (LinearMap.proj j) = ⊤  ⊢ False
    have := Submodule.eq_top_iff'.1 h (Pi.single i (ee 0))
    --> this : Pi.single i (ee 0) ∈ (LinearMap.proj i).eqLocus (LinearMap.proj j)
    simp [(mem_Iio.1 hj).ne, ee] at this
  --> this : volume ↑((LinearMap.proj i).eqLocus (LinearMap.proj j)) = 0
  rw [ae_iff]; simp only [not_not]; /-> ⊢ volume {a | a i = a j} = 0 -/ exact this
def En (l : ℝ) (ψ : Cf 32 → ℝ) := 1/2 * ∑ i, Ki ψ i + mean (Pot l) ψ
lemma fit_g (f) (x A : Space) : fit f ‖x - A‖ = ∑ k ∈ range (fl f), fc f k * ga (fx f k) A x := rfl
lemma srm (m n) (f : ℕ → ℝ) : ∑ j ∈ range (m*n), f j = ∑ i ∈ range m, ∑ k ∈ range n, f (i*n+k) := by
  induction m with
  | zero => simp
  | succ m ih => rw [Nat.succ_mul, sum_range_add, ih, sum_range_succ]
def Kt (p t : ℕ) (x y : Space) := ga (db (tj p t)/2) (RR (cen (tj p t))) x * ga (db (tj p t)/2) (RR (cen (tj p t))) y * ga (al p t) x y
def og (a : ℕ) := gS (oe a) (pt (oc a))
def ob (i : ℕ) := ∑ a ∈ range nh, oo i a • og a
def UV (l : ℝ) (x : Space) := ∑ i ∈ range 23, ∑ t ∈ range (fl (uf i)), -((if i < 8 then 1 else l) * chg i) * fc (uf i) t * ga (fx (uf i) t) (RR i) x
lemma s33 (f : ℕ → ℝ) : ∑ i : Fin (32+1), f i = ∑ s ∈ range 2, ∑ i ∈ range (17-s), f (17*s+i) := by
  rw [Fin.sum_univ_eq_sum_range, show 32+1 = 17+16 from rfl, sum_range_add, sum_range_succ _ 1]; /-> ⊢ ∑ x ∈ range 17, f x + ∑ x ∈ range 16, f (17 + x) = ∑ x ∈ range 1, ∑ i ∈ range (17 - x), f (17 * x + i) + ∑ i ∈ range (17 - 1), f (17 * 1 + i) -/ simp
lemma s33' (f : ℕ → ℕ → ℝ) : ∑ i : Fin (32+1), f (i.val/17) (i.val%17) = ∑ s ∈ range 2, ∑ i ∈ range (17-s), f s i := by
  rw [s33 fun i => f (i/17) (i%17)]; refine sum_congr rfl fun s _ => sum_congr rfl fun i hi => ?_
  --> s : ℕ;  x✝ : s ∈ range 2;  i : ℕ;  hi : i ∈ range (17 - s)
  --> ⊢ f ((17 * s + i) / 17) ((17 * s + i) % 17) = f s i
  have := mem_range.1 hi; /-> this : i < 17 - s -/ congr 1 <;> omega
lemma dt_eq (a b) : ∑ i : Fin (32+1), oo (i.val%17) a * oo (i.val%17) b = dt a b := by
  rw [s33' fun _ i => oo i a * oo i b, sum_range_succ, sum_range_one]; /-> ⊢ ∑ i ∈ range (17 - 0), oo i a * oo i b + ∑ i ∈ range (17 - 1), oo i a * oo i b = dt a b -/ rfl
lemma dm_c (s a b) : dm s a b = dm s b a := by simp only [dm, mul_comm]
lemma eri_c (a b c d) : eri a b c d = eri c d a b := by simp only [eri, add_comm, mul_comm, sub_sq_comm (op a b _)]
lemma eri_s (a b c d) : eri a b c d = eri b a c d := by simp only [eri, op, oS, od, add_comm, ov_c (oe a), sub_sq_comm (oc a _)]
lemma eri_t (a b c d) : eri a b c d = eri a b d c := by rw [eri_c, eri_s, eri_c]
lemma xc_s (a b c d) : xc b a c d = xc a b d c := by simp only [xc, dt, dm_c _ b a, dm_c _ d c, mul_comm]
lemma xc_c (a b c d) : xc a b c d = xc c d a b := by simp only [xc, dm_c _ c a, dm_c _ d b, mul_comm]
def S4 (f : ℕ → ℕ → ℕ → ℕ → ℝ) := ∑ a ∈ range nh, ∑ b ∈ range nh, ∑ c ∈ range nh, ∑ d ∈ range nh, f a b c d
lemma S4_cg {f h} (e : ∀ a ∈ range nh, ∀ b ∈ range nh, ∀ c ∈ range nh, ∀ d ∈ range nh, (f : ℕ → ℕ → ℕ → ℕ → ℝ) a b c d = (h : ℕ → ℕ → ℕ → ℕ → ℝ) a b c d) : S4 f = S4 h :=
  sum_congr rfl fun a A => sum_congr rfl fun b B => sum_congr rfl fun c C => sum_congr rfl (e a A b B c C)
lemma S4_sum {ι} (s : Finset ι) (f : ι → ℕ → ℕ → ℕ → ℕ → ℝ) : ∑ i ∈ s, S4 (f i) = S4 fun a b c d => ∑ i ∈ s, f i a b c d := by simp only [S4, sum_comm (s := s)]
lemma S4_mul (k f) : k * S4 f = S4 fun a b c d => k * f a b c d := by simp only [S4, mul_sum]
lemma e2_eq : S4 (fun a b c d => eri a b c d * xc a b c d) = 2 * ∑ a ∈ range nh, ∑ c ∈ range (a+1), 2 * wt a c * eac a c := by
  trans ∑ a ∈ range nh, ∑ c ∈ range nh, 2 * ∑ b ∈ range (a+1), ∑ d ∈ range (c+1), wt a b * wt c d * (eri a b c d * (xc a b c d + xc a b d c))
  --> ⊢ … = ∑ a ∈ range nh, ∑ c ∈ range nh, 2 * ∑ b ∈ range (a + 1), ∑ d ∈ range (c + 1), wt a b * wt c d * (eri a b c d * (xc a b c d + xc a b d c))
  · rw [S4, tri]; refine sum_congr rfl fun a _ => ?_
    --> a : ℕ;  x✝ : a ∈ range nh
    --> ⊢ ∑ b ∈ range (a + 1), wt a b * (∑ c ∈ range nh, ∑ d ∈ range nh, eri a b c d * xc a b c d + ∑ c ∈ range nh, ∑ d ∈ range nh, eri b a c d * xc b a c d) = …
    simp only [← sum_add_distrib, mul_sum]; rw [sum_comm (s := range nh)]; refine sum_congr rfl fun b _ => ?_
    --> b : ℕ;  x✝ : b ∈ range (a + 1)
    --> ⊢ ∑ x ∈ range nh, ∑ i ∈ range nh, wt a b * (eri a b x i * xc a b x i + eri b a x i * xc b a x i) = ∑ x ∈ range nh, ∑ i ∈ range (x + 1), 2 * (wt a b * wt x i * (eri a b x i * (xc a b x i + xc a b i x)))
    rw [tri]; refine sum_congr rfl fun c _ => sum_congr rfl fun d _ => ?_
    --> c : ℕ;  x✝¹ : c ∈ range nh;  d : ℕ;  x✝ : d ∈ range (c + 1)
    --> ⊢ wt c d * (wt a b * (eri a b c d * xc a b c d + eri b a c d * xc b a c d) + wt a b * (eri a b d c * xc a b d c + eri b a d c * xc b a d c)) = 2 * (wt a b * wt c d * (eri a b c d * (xc a b c d + xc a b d c)))
    simp only [eri_s b a, xc_s a b, eri_t a b d c]; /-> ⊢ wt c d * (wt a b * (eri a b c d * xc a b c d + eri a b c d * xc a b d c) + wt a b * (eri a b c d * xc a b d c + eri a b c d * xc a b c d)) = … -/ ring
  --> ⊢ ∑ a ∈ range nh, ∑ c ∈ range nh, 2 * ∑ b ∈ range (a + 1), ∑ d ∈ range (c + 1), wt a b * wt c d * (eri a b c d * (xc a b c d + xc a b d c)) = …
  rw [tri, mul_sum]; refine sum_congr rfl fun a _ => ?_
  --> a : ℕ;  x✝ : a ∈ range nh
  --> ⊢ ∑ b ∈ range (a + 1), wt a b * (2 * ∑ b_1 ∈ range (a + 1), ∑ d ∈ range (b + 1), wt a b_1 * wt b d * (eri a b_1 b d * (xc a b_1 b d + xc a b_1 d b)) + 2 * ∑ b_1 ∈ range (b + 1), ∑ d ∈ range (a + 1), wt b b_1 * wt a d * (eri b b_1 a d * (xc b b_1 a d + xc b b_1 d a))) = 2 * …
  rw [mul_sum]; refine sum_congr rfl fun c h => ?_
  --> c : ℕ;  h : c ∈ range (a + 1)
  --> ⊢ wt a c * (2 * ∑ b ∈ range (a + 1), ∑ d ∈ range (c + 1), wt a b * wt c d * (eri a b c d * (xc a b c d + xc a b d c)) + 2 * ∑ b ∈ range (c + 1), ∑ d ∈ range (a + 1), wt c b * wt a d * (eri c b a d * (xc c b a d + xc c b d a))) = 2 * (2 * wt a c * eac a c)
  rw [eac, if_pos (mem_range_succ_iff.1 h), sum_comm (s := range (c+1))]
  --> ⊢ wt a c * (… + 2 * ∑ y ∈ range (a + 1), ∑ x ∈ range (c + 1), wt c x * wt a y * (eri c x a y * (xc c x a y + xc c x y a))) = 2 * (2 * wt a c * ∑ b ∈ range (a + 1), ∑ d ∈ range (c + 1), wt a b * wt c d * (eri a b c d * (xc a b c d + xc a b d c)))
  simp only [← mul_add, ← sum_add_distrib]; simp only [mul_sum]; refine sum_congr rfl fun b _ => sum_congr rfl fun d _ => ?_
  --> b : ℕ;  x✝¹ : b ∈ range (a + 1);  d : ℕ;  x✝ : d ∈ range (c + 1)
  --> ⊢ wt a c * (2 * (… + wt c d * wt a b * (eri c d a b * (xc c d a b + xc c d b a)))) = 2 * (2 * wt a c * (wt a b * wt c d * …))
  rw [eri_c c d, xc_c c d, xc_c c d, xc_s a b]; /-> ⊢ wt a c * (2 * (… + wt c d * wt a b * …)) = 2 * (2 * wt a c * (wt a b * wt c d * (eri a b c d * (xc a b c d + xc a b d c)))) -/ ring
section
variable (F : Facts)
include F
lemma U1_lo (p) {x} (h : ∀ a, 0 < ‖x - RR a‖) : GS (vext p) x ≤ U1 (lam p) x + ∑ a ∈ range 8, eps * chg a * (dd x (RR a))⁻¹ := by
  rw [U1, add_right_comm, ← sum_add_distrib, GS, show 326 = 8*22+15*10 from rfl, sum_range_add, srm, srm]
  --> ⊢ ∑ i ∈ range 8, ∑ k ∈ range 22, vext p (i * 22 + k) * gd (i * 22 + k) x + ∑ i ∈ range 15, ∑ k ∈ range 10, vext p (8 * 22 + (i * 10 + k)) * gd (8 * 22 + (i * 10 + k)) x ≤ ∑ x_1 ∈ range 8, (-chg x_1 * (1 / ‖x - RR x_1‖) + eps * chg x_1 * (dd x (RR x_1))⁻¹) + ∑ j ∈ range 15, -(lam p * chg (8 + j)) * cou 1 ‖x - RR (8 + j)‖
  apply add_le_add <;> refine sum_le_sum fun i hi => ?_
  --> i : ℕ;  hi : i ∈ range 8  ⊢ … ≤ -chg i * (1 / ‖x - RR i‖) + eps * chg i * (dd x (RR i))⁻¹
  · have := mem_range.1 hi
    --> this : i < 8
    trans -chg i * fit 0 ‖x - RR i‖
    --> ⊢ ∑ k ∈ range 22, vext p (i * 22 + k) * gd (i * 22 + k) x ≤ -chg i * fit 0 ‖x - RR i‖
    · rw [fit_g, mul_sum]; refine (sum_congr rfl fun k hk => ?_).le
      --> k : ℕ;  hk : k ∈ range 22
      --> ⊢ vext p (i * 22 + k) * gd (i * 22 + k) x = -chg i * (fc 0 k * ga (fx 0 k) (RR i) x)
      have : k < 22 := mem_range.1 hk
      simp only [vext, gd, db, cen, cls, if_pos (show i*22+k < 176 by omega), show (i*22+k)/22 = i by omega, show (i*22+k)%22 = k by omega, mul_assoc]
    --> ⊢ -chg i * fit 0 ‖x - RR i‖ ≤ -chg i * (1 / ‖x - RR i‖) + eps * chg i * (dd x (RR i))⁻¹
    · rw [dd]; /-> ⊢ -chg i * fit 0 ‖x - RR i‖ ≤ -chg i * (1 / ‖x - RR i‖) + eps * chg i * (‖x - RR i‖ ^ 2)⁻¹ -/ linarith [mul_le_mul_of_nonneg_left (nucU F (h i)) (chg_nn hi)]
  --> i : ℕ;  hi : i ∈ range 15  ⊢ … ≤ -(lam p * chg (8 + i)) * cou 1 ‖x - RR (8 + i)‖
  · trans -(lam p * chg (8+i)) * fit (if 0 < lam p * chg (8+i) then 1 else 2) ‖x - RR (8+i)‖
    --> ⊢ … ≤ -(lam p * chg (8 + i)) * fit (if 0 < lam p * chg (8 + i) then 1 else 2) ‖x - RR (8 + i)‖
    · rw [fit_g, mul_sum]; refine ge_of_eq (sum_congr (by split_ifs <;> rfl) fun k hk => ?_)
      --> k : ℕ;  hk : k ∈ range 10
      --> ⊢ -(lam p * chg (8 + i)) * (fc … k * ga (fx (if 0 < lam p * chg (8 + i) then 1 else 2) k) (RR (8 + i)) x) = vext p (8 * 22 + (i * 10 + k)) * gd (8 * 22 + (i * 10 + k)) x
      have : k < 10 := mem_range.1 hk
      simp only [vext, gd, db, cen, cls, if_neg (show ¬ 8*22+(i*10+k) < 176 by omega), show (8*22+(i*10+k)-176)/10 = i by omega, show (8*22+(i*10+k)-176)%10 = k by omega, mul_assoc]
      --> ⊢ … = -(lam p * chg (8 + i)) * (fc (if 0 < lam p * chg (8 + i) then 1 else 2) k * ga (fx 0 k) (RR (8 + i)) x)
      split_ifs <;> rfl
    --> ⊢ -(lam p * chg (8 + i)) * fit (if 0 < lam p * chg (8 + i) then 1 else 2) ‖x - RR (8 + i)‖ ≤ …
    · split_ifs
      --> h✝ : 0 < lam p * chg (8 + i)
      --> ⊢ -(lam p * chg (8 + i)) * fit 1 ‖x - RR (8 + i)‖ ≤ -(lam p * chg (8 + i)) * cou 1 ‖x - RR (8 + i)‖
      · exact mul_le_mul_of_nonpos_left (softU F (norm_nonneg _)) (by linarith)
      --> h✝ : ¬0 < lam p * chg (8 + i)
      --> ⊢ -(lam p * chg (8 + i)) * fit 2 ‖x - RR (8 + i)‖ ≤ -(lam p * chg (8 + i)) * cou 1 ‖x - RR (8 + i)‖
      · exact mul_le_mul_of_nonneg_left (softL F (norm_nonneg _)) (by linarith)
lemma ons {p t} (hp : p < 2) (ht : t < nt p) {n} (x : Cf n) : ∑ i, (GS (ty p t) (x i) - gd (tj p t) (x i) / 2) - cost p t / 2 ≤ ∑ i, ∑ j ∈ Iio i, Kt p t (x i) (x j) := by
  obtain ⟨-, -, -, A, B⟩ := F.2.2.2.2.2.2.2.1 p hp t ht
  --> A : 0 < al p t;  B : ∀ j < 326, ty p t j = 0 ∨ 0 < bp p t j ∧ bp p t j < 2 * al p t
  let m := ga (db (tj p t)/2) (RR (cen (tj p t)))
  let σ := fun j => ga (sq_ p t j) (pt (sc_ p t j))
  have q : ∀ j ∈ range 326, 0 < sq_ p t j := fun j hj => by
    --> j : ℕ;  hj : j ∈ range 326  ⊢ 0 < sq_ p t j
    unfold sq_; split_ifs with z; /-> z : ty p t j = 0  ⊢ 0 < 1 -/ simp
    --> z : ¬ty p t j = 0  ⊢ 0 < 2 * al p t * bp p t j / (2 * al p t - bp p t j)
    obtain ⟨a, b⟩ := (B j (mem_range.1 hj)).resolve_left z
    --> a : 0 < bp p t j;  b : bp p t j < 2 * al p t
    have := sub_pos.2 b; /-> this : 0 < 2 * al p t - bp p t j -/ positivity
  have A4 : 0 < 2 * al p t + 2 * al p t := by positivity
  have v := vol_pos A4
  --> v : 0 < vol (2 * al p t + 2 * al p t)
  have h1 : ∀ x y, HI (fun z => m x * ga (2*al p t) x z * (m y * ga (2*al p t) y z)) (vol (2*al p t + 2*al p t) * Kt p t x y) := fun x y =>
    ((ov_H A4 x y).mul (m x * m y)).c (fun _ => by ring) (by rw [ov, show 2*al p t*(2*al p t)/(2*al p t+2*al p t) = al p t by field_simp; ring, dd_comm, ← ga, Kt]; simp only [m]; /-> x y : Space  ⊢ vol (2 * al p t + 2 * al p t) * (ga (db (tj p t) / 2) (RR (cen (tj p t))) x * ga (db (tj p t) / 2) (RR (cen (tj p t))) y * ga (al p t) x y) = ga (db (tj p t) / 2) (RR (cen (tj p t))) x * ga (db (tj p t) / 2) (RR (cen (tj p t))) y * (vol (2 * al p t + 2 * al p t) * ga (al p t) x y) -/ ring)
  have h2 : ∀ x, ∀ j ∈ range 326, HI (fun z => m x * ga (2*al p t) x z * (sa_ p t j * σ j z)) (ty p t j * gd j x) := fun x j hj => by
    --> x : Space;  j : ℕ;  hj : j ∈ range 326
    --> ⊢ HI (fun z => m x * ga (2 * al p t) x z * (sa_ p t j * σ j z)) (ty p t j * gd j x)
    have s : 0 < 2*al p t + sq_ p t j := by linarith [q j hj]
    refine ((ov_H s x (pt (sc_ p t j))).mul (m x * sa_ p t j)).c (fun _ => by simp only [σ]; ring) ?_
    --> ⊢ ty p t j * gd j x = m x * sa_ p t j * ov (2 * al p t) (sq_ p t j) (dd x (pt (sc_ p t j)))
    by_cases z : ty p t j = 0; /-> z : ty p t j = 0 -/ simp [sa_, z]
    --> z : ¬ty p t j = 0
    obtain ⟨a, b⟩ := (B j (mem_range.1 hj)).resolve_left z
    --> a : 0 < bp p t j;  b : bp p t j < 2 * al p t
    have := sub_pos.2 b
    --> this : 0 < 2 * al p t - bp p t j
    have e : 2*al p t * sq_ p t j / (2*al p t + sq_ p t j) = bp p t j := by rw [div_eq_iff s.ne', sq_, if_neg z]; field_simp; /-> ⊢ 2 * al p t = 2 * al p t - bp p t j + bp p t j -/ ring
    have g : gd j x * _ = exp (-(db j * -(db (tj p t)/2) / bp p t j * dd _ _)) * ga (bp p t j) (pt (sc_ p t j)) x := ga_mul (a := db j) (b := -(db (tj p t)/2)) a.ne' (RR (cen j)) (RR (cen (tj p t))) x
    --> g : gd j x * ga (-(db (tj p t) / 2)) (RR (cen (tj p t))) x = rexp (-(db j * -(db (tj p t) / 2) / bp p t j * dd (RR (cen j)) (RR (cen (tj p t))))) * ga (bp p t j) (pt (sc_ p t j)) x
    have o : m x * ga (-(db (tj p t)/2)) (RR (cen (tj p t))) x = 1 := by simp [m, ga, ← exp_add]
    rw [ov, e, ← ga, sa_, dist2_eq, mul_assoc (m x), ← mul_assoc (_ / _), div_mul_cancel₀ _ (vol_pos s).ne', mul_assoc (ty _ _ _), ← g]
    --> ⊢ ty p t j * gd j x = m x * (ty p t j * (gd j x * ga (-(db (tj p t) / 2)) (RR (cen (tj p t))) x))
    linear_combination -ty p t j * gd j x * o
  have h3 := ((HI.sum _ fun i hi => HI.sum _ fun j hj => ((ov_H (add_pos (q i hi) (q j hj)) (pt (sc_ p t i)) (pt (sc_ p t j))).mul (sa_ p t i * sa_ p t j)).cg (h := fun z => sa_ p t i * σ i z * (sa_ p t j * σ j z)) fun z => by simp only [σ]; ring).mul (vol (2*al p t + 2*al p t))).cv (b := cost p t) (by
    --> ⊢ cost p t = vol (2 * al p t + 2 * al p t) * ∑ i ∈ range 326, ∑ i_1 ∈ range 326, sa_ p t i * sa_ p t i_1 * ov (sq_ p t i) (sq_ p t i_1) (dd (pt (sc_ p t i)) (pt (sc_ p t i_1)))
    refine congrArg (_ * ·) (sum_congr rfl fun i _ => sum_congr rfl fun j _ => ?_)
    --> i : ℕ;  x✝¹ : i ∈ range 326;  j : ℕ;  x✝ : j ∈ range 326
    --> ⊢ (if ty p t i = 0 ∨ ty p t j = 0 then 0 else sa_ p t i * sa_ p t j * ov (sq_ p t i) (sq_ p t j) (∑ k ∈ range 3, (sc_ p t i k - sc_ p t j k) ^ 2)) = sa_ p t i * sa_ p t j * ov (sq_ p t i) (sq_ p t j) (dd (pt (sc_ p t i)) (pt (sc_ p t j)))
    split_ifs with z; /-> z : ty p t i = 0 ∨ ty p t j = 0  ⊢ 0 = sa_ p t i * sa_ p t j * ov (sq_ p t i) (sq_ p t j) (dd (pt (sc_ p t i)) (pt (sc_ p t j))) -/ rcases z with z | z <;> simp [sa_, z]
    --> z : ¬(ty p t i = 0 ∨ ty p t j = 0)
    --> ⊢ sa_ p t i * sa_ p t j * ov (sq_ p t i) (sq_ p t j) (∑ k ∈ range 3, (sc_ p t i k - sc_ p t j k) ^ 2) = sa_ p t i * sa_ p t j * ov (sq_ p t i) (sq_ p t j) (dd (pt (sc_ p t i)) (pt (sc_ p t j)))
    rw [dd_pt])
  --> h3 : HI (fun x => vol (2 * al p t + 2 * al p t) * ∑ i ∈ range 326, ∑ i_1 ∈ range 326, sa_ p t i * σ i x * (sa_ p t i_1 * σ i_1 x)) (cost p t)
  generalize vol (2*al p t + 2*al p t) = w at *
  --> w : ℝ;  v : 0 < w
  --> h1 : ∀ (x y : Space), HI (fun z => m x * ga (2 * al p t) x z * (m y * ga (2 * al p t) y z)) (w * Kt p t x y)
  --> h3 : HI (fun x => w * ∑ i ∈ range 326, ∑ i_1 ∈ range 326, sa_ p t i * σ i x * (sa_ p t i_1 * σ i_1 x)) (cost p t)
  have := ((HI.sum univ fun i _ => HI.sum univ fun j _ => h1 (x i) (x j)).add ((h3.sub ((HI.sum univ fun i _ => HI.sum _ (h2 (x i))).mul 2)).mul w)).nn fun z => by
    --> z : Space
    --> ⊢ 0 ≤ ∑ i, ∑ i_1, m (x i) * ga (2 * al p t) (x i) z * (m (x i_1) * ga (2 * al p t) (x i_1) z) + w * (w * ∑ i ∈ range 326, ∑ i_1 ∈ range 326, sa_ p t i * σ i z * (sa_ p t i_1 * σ i_1 z) - 2 * ∑ i, ∑ i_1 ∈ range 326, m (x i) * ga (2 * al p t) (x i) z * (sa_ p t i_1 * σ i_1 z))
    simp only [← sum_mul_sum]; /-> ⊢ 0 ≤ (∑ i, m (x i) * ga (2 * al p t) (x i) z) * ∑ i, m (x i) * ga (2 * al p t) (x i) z + w * (w * ((∑ i ∈ range 326, sa_ p t i * σ i z) * ∑ i ∈ range 326, sa_ p t i * σ i z) - 2 * ((∑ i, m (x i) * ga (2 * al p t) (x i) z) * ∑ i ∈ range 326, sa_ p t i * σ i z)) -/ linarith [sq_nonneg (∑ i, m (x i) * ga (2*al p t) (x i) z - w * ∑ j ∈ range 326, sa_ p t j * σ j z)]
  --> this : 0 ≤ ∑ i, ∑ i_1, w * Kt p t (x i) (x i_1) + w * (cost p t - 2 * ∑ i, ∑ i_1 ∈ range 326, ty p t i_1 * gd i_1 (x i))
  simp only [← mul_sum, ← mul_add] at this
  --> this : 0 ≤ w * (∑ i, ∑ i_1, Kt p t (x i) (x i_1) + …)
  rw [mul_nonneg_iff_of_pos_left v, pairs _ fun i j => by simp only [Kt, mul_comm, ga_comm _ (x i)]] at this
  --> this : 0 ≤ 2 * ∑ i, ∑ j < i, Kt p t (x i) (x j) + ∑ i, Kt p t (x i) (x i) + …
  have e : ∀ x, Kt p t x x = gd (tj p t) x := fun x => by simp only [Kt, gd, ga, ← exp_add, dd, sub_self, norm_zero]; /-> this : 0 ≤ 2 * ∑ i, ∑ j < i, Kt p t (x✝ i) (x✝ j) + ∑ i, Kt p t (x✝ i) (x✝ i) + (cost p t - 2 * ∑ i, ∑ i_1 ∈ range 326, ty p t i_1 * gd i_1 (x✝ i));  x : Space  ⊢ rexp (-(db (tj p t) / 2 * ‖x - RR (cen (tj p t))‖ ^ 2) + -(db (tj p t) / 2 * ‖x - RR (cen (tj p t))‖ ^ 2) + -(al p t * 0 ^ 2)) = rexp (-(db (tj p t) * ‖x - RR (cen (tj p t))‖ ^ 2)) -/ ring_nf
  simp only [e] at this
  --> this : 0 ≤ … + ∑ x_1, gd (tj p t) (x x_1) + …
  simp only [sum_sub_distrib, ← sum_div, GS]; /-> ⊢ ∑ x_1, ∑ j ∈ range 326, ty p t j * gd j (x x_1) - (∑ i, gd (tj p t) (x i)) / 2 - cost p t / 2 ≤ ∑ i, ∑ j < i, Kt p t (x i) (x j) -/ linarith
lemma Kt_le {p} (hp : p < 2) {x y} (h : 0 < ‖x - y‖) : fc (p+4) 0 + ∑ t ∈ range (nt p), tc p t * Kt p t x y ≤ 1 / ‖x - y‖ := by
  refine le_trans ?_ (couL F (f := p+1) (by omega) h)
  --> ⊢ fc (p + 4) 0 + ∑ t ∈ range (nt p), tc p t * Kt p t x y ≤ fit (p + 1 + 3) ‖x - y‖
  change _ ≤ fit (p+4) _
  --> ⊢ fc (p + 4) 0 + ∑ t ∈ range (nt p), tc p t * Kt p t x y ≤ fit (p + 4) ‖x - y‖
  rw [fit_s F (by omega), show fl (p+4) - 1 = 21 by interval_cases p <;> rfl]; gcongr _ + ?_
  --> ⊢ … ≤ ∑ k ∈ range 21, fc (p + 4) (k + 1) * rexp (-(fx (p + 4) (k + 1) * ‖x - y‖ ^ 2))
  trans ∑ k ∈ range 21, -GS (cf p (k+1)) (mid 1 1 x y) * exp (-(fx (p+4) (k+1) * ‖x-y‖^2))
  --> ⊢ … ≤ ∑ k ∈ range 21, -GS (cf p (k + 1)) (mid 1 1 x y) * …
  · simp only [GS, cf, Nat.add_one_ne_zero, if_false, sum_mul, ← sum_neg_distrib, sum_comm (t := range (nt p))]
    --> ⊢ … ≤ ∑ y_1 ∈ range (nt p), ∑ x_1 ∈ range 21, ∑ i ∈ range 326, -((if i = tj p y_1 ∧ tk p y_1 + 1 = x_1 + 1 then -tc p y_1 else 0) * gd i (mid 1 1 x y)) * rexp (-(fx (p + 4) (x_1 + 1) * ‖x - y‖ ^ 2))
    refine sum_le_sum fun t ht => ?_
    --> t : ℕ;  ht : t ∈ range (nt p)
    --> ⊢ tc p t * Kt p t x y ≤ ∑ x_1 ∈ range 21, ∑ i ∈ range 326, -((if i = tj p t ∧ tk p t + 1 = x_1 + 1 then -tc p t else 0) * gd i (mid 1 1 x y)) * …
    obtain ⟨a, b, -⟩ := F.2.2.2.2.2.2.2.1 p hp t (mem_range.1 ht)
    --> a : tk p t < 21;  b : tj p t < 326
    have : Kt p t x y = gd (tj p t) (mid 1 1 x y) * exp (-(fx (p+4) (tk p t+1) * dd x y)) := by
      simp only [Kt, gd, ga, ← exp_add, dd_eq, mid, al]; congr 1; ring
    simp [ite_and, a, b, this, dd, mul_assoc]
  --> ⊢ ∑ k ∈ range 21, -GS (cf p (k + 1)) (mid 1 1 x y) * … ≤ ∑ k ∈ range 21, fc (p + 4) (k + 1) * rexp (-(fx (p + 4) (k + 1) * ‖x - y‖ ^ 2))
  · gcongr with k hk
    --> k : ℕ;  hk : k ∈ range 21  ⊢ -GS (cf p (k + 1)) (mid 1 1 x y) ≤ fc (p + 4) (k + 1)
    have := tree F hp (s := k+1) (by have := mem_range.1 hk; omega) (mid 1 1 x y)
    --> this : thr p (k + 1) ≤ GS (cf p (k + 1)) (mid 1 1 x y) ∨ k + 1 = 0 ∧ ∃ c < nc p, mid 1 1 x y ∈ Bx (cl p c) (ch p c) ∧ kap - cu p c ≤ GS (cf p (k + 1)) (mid 1 1 x y)
    simp [thr] at this; /-> this : -fc (p + 4) (k + 1) ≤ GS (cf p (k + 1)) (mid 1 1 x y) -/ linarith
lemma Pot_lo {p} (hp : p < 2) : ∀ᵐ x : Cf 32, cst p + ∑ i, GS (vv p) (x i) ≤ Pot (lam p) x + ∑ i, ∑ a ∈ range 8, eps * chg a * (dd (x i) (RR a))⁻¹ := by
  filter_upwards [ae_ok] with x h
  --> x : Cf 32;  h : ∀ (i : Fin (32 + 1)), (∀ (a : ℕ), 0 < ‖x i - RR a‖) ∧ ∀ j ∈ Iio i, 0 < ‖x i - x j‖
  have e : ∀ x, GS (vv p) x = GS (vext p) x + ∑ t ∈ range (nt p), tc p t * (GS (ty p t) x - gd (tj p t) x / 2) - rho p := fun x => by
    --> h : ∀ (i : Fin (32 + 1)), (∀ (a : ℕ), 0 < ‖x✝ i - RR a‖) ∧ ∀ j ∈ Iio i, 0 < ‖x✝ i - x✝ j‖;  x : Space
    --> ⊢ GS (vv p) x = GS (vext p) x + ∑ t ∈ range (nt p), tc p t * (GS (ty p t) x - gd (tj p t) x / 2) - rho p
    simp only [GS, vv, sub_mul, add_mul]; rw [sum_sub_distrib, sum_add_distrib]
    --> ⊢ ∑ x_1 ∈ range 326, vext p x_1 * gd x_1 x + ∑ x_1 ∈ range 326, (∑ t ∈ range (nt p), (tc p t * ty p t x_1 - if x_1 = tj p t then tc p t / 2 else 0)) * gd x_1 x - ∑ x_1 ∈ range 326, (if x_1 = 0 then rho p else 0) * gd x_1 x = ∑ j ∈ range 326, vext p j * gd j x + ∑ t ∈ range (nt p), tc p t * (∑ j ∈ range 326, ty p t j * gd j x - gd (tj p t) x / 2) - rho p
    refine congrArg₂ _ (congrArg _ ?_) (by simp [gd, ga, db, cls, (F.2.1 0 (by simp)).1])
    --> ⊢ ∑ x_1 ∈ range 326, (∑ t ∈ range (nt p), (tc p t * ty p t x_1 - if x_1 = tj p t then tc p t / 2 else 0)) * gd x_1 x = ∑ t ∈ range (nt p), tc p t * (∑ j ∈ range 326, ty p t j * gd j x - gd (tj p t) x / 2)
    simp only [sum_mul]; rw [sum_comm]; refine sum_congr rfl fun t ht => ?_
    --> t : ℕ;  ht : t ∈ range (nt p)  ⊢ ∑ x_1 ∈ range 326, … * gd x_1 x = …
    simp [sub_mul, (F.2.2.2.2.2.2.2.1 p hp t (mem_range.1 ht)).2.1, mul_assoc, ← mul_sum]; /-> ⊢ tc p t * ∑ i ∈ range 326, ty p t i * gd i x - tc p t / 2 * gd (tj p t) x = … -/ ring
  have a := sum_le_sum (s := univ) fun i _ => U1_lo F p (h i).1
  --> a : ∑ i, GS (vext p) (x i) ≤ ∑ i, (U1 (lam p) (x i) + ∑ a ∈ range 8, eps * chg a * (dd (x i) (RR a))⁻¹)
  have b := sum_le_sum (s := univ) fun i _ => sum_le_sum fun j hj => Kt_le F hp ((h i).2 j hj)
  --> b : ∑ i, ∑ i_1 < i, (fc (p + 4) 0 + ∑ t ∈ range (nt p), tc p t * Kt p t (x i) (x i_1)) ≤ ∑ i, ∑ i_1 < i, 1 / ‖x i - x i_1‖
  have c := sum_le_sum fun t ht => mul_le_mul_of_nonneg_left (ons F hp (mem_range.1 ht) x) (F.2.2.2.2.2.2.2.1 p hp t (mem_range.1 ht)).2.2.1
  --> c : ∑ i ∈ range (nt p), tc p i * (∑ i_1, (GS (ty p i) (x i_1) - gd (tj p i) (x i_1) / 2) - cost p i / 2) ≤ ∑ i ∈ range (nt p), tc p i * ∑ i_1, ∑ j < i_1, Kt p i (x i_1) (x j)
  have d : ∑ i : Fin (32+1), ∑ j ∈ Iio i, fc (p+4) 0 = 528 * fc (p+4) 0 := by
    have := pairs (n := 32) (fun _ _ => fc (p+4) 0) (by simp)
    --> this : ∑ i, ∑ j, fc (p + 4) 0 = 2 * ∑ i, ∑ j < i, fc (p + 4) 0 + ∑ i, fc (p + 4) 0
    simp only [sum_const (s := univ), card_univ, Fintype.card_fin, nsmul_eq_mul] at this; push_cast at this; /-> this : 33 * (33 * fc (p + 4) 0) = 2 * ∑ x, ∑ j < x, fc (p + 4) 0 + 33 * fc (p + 4) 0 -/ linarith
  simp only [sum_add_distrib, d, sum_comm (t := range (nt p)), ← mul_sum] at a b
  --> a : ∑ i, GS (vext p) (x i) ≤ ∑ x_1, U1 (lam p) (x x_1) + ∑ x_1, ∑ a ∈ range 8, eps * chg a * (dd (x x_1) (RR a))⁻¹
  --> b : 528 * fc (p + 4) 0 + ∑ x_1 ∈ range (nt p), tc p x_1 * ∑ i, ∑ i_1 < i, Kt p x_1 (x i) (x i_1) ≤ ∑ i, ∑ i_1 < i, 1 / ‖x i - x i_1‖
  simp only [mul_sub, sum_sub_distrib (s := range (nt p)), ← mul_div_assoc, ← sum_div] at c
  --> c : ∑ x_1 ∈ range (nt p), tc p x_1 * ∑ i, (GS (ty p x_1) (x i) - gd (tj p x_1) (x i) / 2) - (∑ i ∈ range (nt p), tc p i * cost p i) / 2 ≤ …
  simp only [e, cst, Pot]; rw [sum_sub_distrib, sum_add_distrib, sum_comm]
  --> ⊢ enn + lam p * cnuc + 33 * rho p + 528 * fc (p + 4) 0 - (∑ t ∈ range (nt p), tc p t * cost p t) / 2 + (∑ x_1, GS (vext p) (x x_1) + ∑ y ∈ range (nt p), ∑ x_1, tc p y * (GS (ty p y) (x x_1) - gd (tj p y) (x x_1) / 2) - ∑ x, rho p) ≤ enn + lam p * cnuc + ∑ i, U1 (lam p) (x i) + ∑ i, ∑ j < i, 1 / ‖x i - x j‖ + …
  simp only [← mul_sum, sum_const, card_univ, Fintype.card_fin, nsmul_eq_mul]; push_cast; /-> ⊢ … + (∑ x_1, GS (vext p) (x x_1) + ∑ x_1 ∈ range (nt p), tc p x_1 * ∑ i, (GS (ty p x_1) (x i) - gd (tj p x_1) (x i) / 2) - 33 * rho p) ≤ … + ∑ x_1, ∑ j < x_1, 1 / ‖x x_1 - x j‖ + … -/ linarith
lemma lower {p ψ} (hp : p < 2) (G : Gd ψ) (P : Pauli 17 ψ) (N : Nm ψ = 1) : low p ≤ En (lam p) ψ := by
  obtain ⟨f, e, H⟩ := onebody F hp
  --> f : ℕ → SS;  e : ∑ k ∈ range nf, (ip (f k)) (f k) = trf p
  --> H : ∀ (u : SS), 0 ≤ (ip u) ((hh p) u) + gap p * (ip u) u + ∑ k ∈ range nf, (ip (f k)) u ^ 2
  have c := (GS_T F (vv p)).1.continuous
  --> c : Continuous (GS (vv p))
  have a := G.fermi N P c tau (gap p) nf f fun u => by simpa only [hh, Ho_ip _ (GS_T F _), sq, KK] using H u
  --> a : 0 ≤ tau * ∑ i, Ki ψ i + ∑ i, mean (fun x => GS (vv p) (x i)) ψ + (↑32 + 1) * gap p + 2 * ∑ k ∈ range nf, (ip (f k)) (f k)
  choose v l V using fun i a => G.hardy i (fun _ => RR a) continuous_const fun _ _ => rfl
  --> v : Fin (32 + 1) → ℕ → ℝ;  l : ∀ (i : Fin (32 + 1)) (a : ℕ), v i a ≤ 4 * Ki ψ i
  --> V : ∀ (i : Fin (32 + 1)) (a : ℕ), HI (fun x => (dd (x i) (RR a))⁻¹ * ψ x ^ 2) (v i a)
  have b := ((G.N.mul (cst p)).add (HI.sum univ fun i _ => G.m (f := fun x => GS (vv p) (x i)) (by fun_prop))).ale ((Pot_H G (lam p)).add (HI.sum univ fun i _ => HI.sum (range 8) fun a _ => (V i a).mul (eps * chg a))) ((Pot_lo F hp).mono fun x h => by
    --> x : Cf 32
    --> h : cst p + ∑ i, GS (vv p) (x i) ≤ Pot (lam p) x + ∑ i, ∑ a ∈ range 8, eps * chg a * (dd (x i) (RR a))⁻¹
    --> ⊢ cst p * ψ x ^ 2 + ∑ i, GS (vv p) (x i) * ψ x ^ 2 ≤ Pot (lam p) x * ψ x ^ 2 + ∑ i, ∑ i_1 ∈ range 8, eps * chg i_1 * ((dd (x i) (RR i_1))⁻¹ * ψ x ^ 2)
    simp only [← mul_assoc, ← sum_mul, ← add_mul]; /-> ⊢ (cst p + ∑ i, GS (vv p) (x i)) * ψ x ^ 2 ≤ (Pot (lam p) x + ∑ i, ∑ i_1 ∈ range 8, eps * chg i_1 * (dd (x i) (RR i_1))⁻¹) * ψ x ^ 2 -/ exact mul_le_mul_of_nonneg_right h (sq_nonneg _))
  --> b : cst p * Nm ψ + ∑ i, mean (fun x => GS (vv p) (x i)) ψ ≤ mean (Pot (lam p)) ψ + ∑ i, ∑ i_1 ∈ range 8, eps * chg i_1 * v i i_1
  have d := sum_le_sum (s := univ) fun i _ => sum_le_sum fun a ha => mul_le_mul_of_nonneg_left (l i a) (mul_nonneg eps_p.le (chg_nn ha))
  --> d : ∑ i, ∑ i_1 ∈ range 8, eps * chg i_1 * v i i_1 ≤ ∑ i, ∑ i_1 ∈ range 8, eps * chg i_1 * (4 * Ki ψ i)
  simp only [← sum_mul, ← mul_sum, chg_s] at d
  --> d : ∑ i, ∑ i_1 ∈ range 8, eps * chg i_1 * v i i_1 ≤ eps * 33 * (4 * ∑ i, Ki ψ i)
  rw [e, tau] at a; rw [N] at b; rw [low, En]; push_cast at a; /-> b : cst p * 1 + … ≤ …;  a : 0 ≤ (0.5 - 132 * eps) * ∑ i, Ki ψ i + ∑ x, mean (fun x_1 => GS (vv p) (x_1 x)) ψ + (32 + 1) * gap p + 2 * trf p  ⊢ cst p - 33 * gap p - 2 * trf p ≤ 1 / 2 * ∑ i, Ki ψ i + mean (Pot (lam p)) ψ -/ linarith
lemma oe_p {a} (h : a ∈ range nh) : 0 < oe a := F.2.2.2.2.2.2.2.2.2.2.2.2.2.2.2.2.1 a (mem_range.1 h)
lemma og_ap {a} (h : a ∈ range nh) : ⇑(og a) = ga (oe a) (pt (oc a)) := gS_ap (oe_p F h) _
lemma ob_on {i j} (hi : i < 17) (hj : j < 17) : ip (ob i) (ob j) = if i = j then 1 else 0 := by
  obtain ⟨v, hv⟩ : ∃ v : ℕ → SS, ∀ i, v i = ∑ a ∈ range nh, o0 i a • og a := ⟨_, fun _ => rfl⟩
  have S : ∀ i j, ip (v i) (v j) = so i j := fun i j => by
    --> hi : i✝ < 17;  hj : j✝ < 17  ⊢ (ip (v i)) (v j) = so i j
    rw [hv, hv]; /-> ⊢ (ip (∑ a ∈ range nh, o0 i a • og a)) (∑ a ∈ range nh, o0 j a • og a) = so i j -/ exact bil ip _ _ _ _ _ _ fun a h b k => by rw [ip_ap, og_ap F h, og_ap F k, ga_ov (add_pos (oe_p F h) (oe_p F k)), dd_pt]; /-> a : ℕ;  h : a ∈ range nh;  b : ℕ;  k : b ∈ range nh  ⊢ ov (oe a) (oe b) (∑ k ∈ range 3, (oc a k - oc b k) ^ 2) = oS a b -/ rfl
  obtain ⟨u, hu⟩ : ∃ u : ℕ → SS, ∀ i, u i = ∑ a ∈ range 17, gs i a • v a := ⟨_, fun _ => rfl⟩
  have N : ∀ i, ip (u i) (u i) = gn i := fun i => by rw [hu]; /-> hi : i✝ < 17  ⊢ (ip (∑ a ∈ range 17, gs i a • v a)) (∑ a ∈ range 17, gs i a • v a) = gn i -/ exact bil ip _ _ _ _ _ _ fun a _ b _ => S a b
  have R : ∀ j < 17, u j = v j - ∑ i ∈ range j, (ip (v j) (u i) / gn i) • u i := fun j hj => by
    --> hj✝ : j✝ < 17  ⊢ u j = v j - ∑ i ∈ range j, ((ip (v j)) (u i) / gn i) • u i
    have : ∀ a, gs j a = (if a = j then 1 else 0) - ∑ i ∈ range j, ip (v j) (u i) / gn i * gs i a := fun a => by rw [gs]; /-> a : ℕ  ⊢ ↑(if a = j then 1 else 0) - ∑ i ∈ range j, ((∑ b ∈ range 17, gs i b * so j b) / ∑ c ∈ range 17, gs i c * ∑ b ∈ range 17, gs i b * so c b) * gs i a = (if a = j then 1 else 0) - ∑ i ∈ range j, (ip (v j)) (u i) / gn i * gs i a -/ simp [hu, S, gn]
    rw [hu j]; simp only [this, sub_smul, sum_sub_distrib, sum_smul, mul_smul]; rw [sum_comm]; /-> ⊢ ∑ x ∈ range 17, (if x = j then 1 else 0) • v x - ∑ y ∈ range j, ∑ x ∈ range 17, ((ip (v j)) (u y) / gn y) • gs y x • v x = … -/ simp [← smul_sum, ← hu, hj]
  have O : ∀ j < 17, ∀ i < j, ip (u j) (u i) = 0 := fun j => by
    --> hj : j✝ < 17  ⊢ j < 17 → ∀ i < j, (ip (u j)) (u i) = 0
    induction j using Nat.strong_induction_on with | _ j ih => ?_
    --> ih : ∀ m < j, m < 17 → ∀ i < m, (ip (u m)) (u i) = 0
    intro hj i hi
    --> hi✝ : i✝ < 17;  hj : j < 17;  hi : i < j
    rw [R j hj, LinearMap.map_sub₂, LinearMap.map_sum₂, sum_eq_single_of_mem i (mem_range.2 hi)]
    --> ⊢ (ip (v j)) (u i) - (ip (((ip (v j)) (u i) / gn i) • u i)) (u i) = 0
    · simp [N, (F.2.2.2.2.2.2.2.2.2.2.2.2.2.2.2.2.2.1 i (by omega)).ne']
    --> ⊢ ∀ b ∈ range j, b ≠ i → (ip (((ip (v j)) (u b) / gn b) • u b)) (u i) = 0
    intro k hk h; have hk := mem_range.1 hk
    --> k : ℕ;  hk✝ : k ∈ range j;  h : k ≠ i;  hk : k < j
    --> ⊢ (ip (((ip (v j)) (u k) / gn k) • u k)) (u i) = 0
    rcases h.lt_or_gt with h | h
    --> h : k < i
    · simp [ip_c (u k), ih i hi (by omega) k h]
    --> h : i < k
    · simp [ih k hk (by omega) i h]
  have e : ∀ i, ob i = (1/√(gn i)) • u i := fun i => by
    --> hi : i✝ < 17  ⊢ ob i = (1 / √(gn i)) • u i
    simp only [ob, oo, hu, hv, mul_smul, sum_smul, smul_sum]; /-> ⊢ ∑ a ∈ range nh, ∑ x ∈ range 17, (1 / √(gn i)) • gs i x • o0 x a • og a = ∑ x ∈ range 17, ∑ x_1 ∈ range nh, (1 / √(gn i)) • gs i x • o0 x x_1 • og x_1 -/ exact sum_comm
  rcases lt_trichotomy i j with h | rfl | h
  --> h : i < j
  · simp [e, ip_c (u i), O j hj i h, h.ne]
  --> hj : i < 17  ⊢ (ip (ob i)) (ob i) = if i = i then 1 else 0
  · have := F.2.2.2.2.2.2.2.2.2.2.2.2.2.2.2.2.2.1 i hi
    --> this : 0 < gn i
    simp [e, N]; field_simp; /-> ⊢ gn i = √(gn i) ^ 2 -/ exact (sq_sqrt this.le).symm
  --> h : j < i
  · simp [e, O i hi j h, h.ne']
lemma uf_nn {i t} (h : t ∈ range (fl (uf i))) : 0 ≤ fx (uf i) t := fx_nn F (by unfold uf; split_ifs <;> simp) h
lemma UV_T (l) : TG (UV l) := Function.HasTemperateGrowth.sum fun _ _ => Function.HasTemperateGrowth.sum fun _ h => (Function.HasTemperateGrowth.const _).mul (ga_T (uf_nn F h) _)
lemma og_pr {a b} (h : a ∈ range nh) (k : b ∈ range nh) (x) : ga (oe a) (pt (oc a)) x * ga (oe b) (pt (oc b)) x = ok a b * ga (oe a + oe b) (pt (op a b)) x := by
  rw [ga_mul (add_pos (oe_p F h) (oe_p F k)).ne', dd_pt]; /-> ⊢ rexp (-(oe a * oe b / (oe a + oe b) * ∑ k ∈ range 3, (oc a k - oc b k) ^ 2)) * ga (oe a + oe b) (mid (oe a) (oe b) (pt (oc a)) (pt (oc b))) x = … -/ rfl
lemma oh_ok (l) (a) (h : a ∈ range nh) (b) (k : b ∈ range nh) : ip (og a) (Ho (0.5+132*eps) (UV l) (og b)) = oh l a b := by
  have s := add_pos (oe_p F h) (oe_p F k)
  --> s : 0 < oe a + oe b
  refine ((((lt_H s (0.5+132*eps) (oe b) (pt (op a b)) (pt (oc b))).add (HI.sum (range 23) fun i _ => HI.sum _ fun t ht => (ov_H (add_pos_of_pos_of_nonneg s (uf_nn F (i := i) ht)) (pt (op a b)) (RR i)).mul (-((if i < 8 then 1 else l) * chg i) * fc (uf i) t))).mul (ok a b)).c (fun x => ?_) ?_).2
  --> x : Space
  --> ⊢ (og a) x * … x = ok a b * ((0.5 + 132 * eps) * (6 * oe b - 4 * oe b ^ 2 * dd x (pt (oc b))) * ga (oe a + oe b) (pt (op a b)) x + ∑ i ∈ range 23, ∑ i_1 ∈ range (fl (uf i)), -((if i < 8 then 1 else l) * chg i) * fc (uf i) i_1 * (ga (oe a + oe b) (pt (op a b)) x * ga (fx (uf i) i_1) (RR i) x))
  · rw [og_ap F h, og, Ho_g _ (UV_T F _) (oe_p F k), mul_left_comm, og_pr F h k]
    --> ⊢ (… + UV l x) * (ok a b * ga (oe a + oe b) (pt (op a b)) x) = ok a b * ((0.5 + 132 * eps) * (6 * oe b - 4 * oe b ^ 2 * dd x (pt (oc b))) * ga (oe a + oe b) (pt (op a b)) x + …)
    simp only [UV, mul_left_comm _ (ga (oe a + oe b) _ _), ← mul_sum]; /-> ⊢ (… + ∑ i ∈ range 23, ∑ t ∈ range (fl (uf i)), -((if i < 8 then 1 else l) * chg i) * fc (uf i) t * ga (fx (uf i) t) (RR i) x) * … = ok a b * (… + ga (oe a + oe b) (pt (op a b)) x * ∑ i ∈ range 23, ∑ i_1 ∈ range (fl (uf i)), … * ga (fx (uf i) i_1) (RR i) x) -/ ring
  --> ⊢ oh l a b = ok a b * (vol (oe a + oe b) * ((0.5 + 132 * eps) * (6 * oe b - 4 * oe b ^ 2 * (3 / (2 * (oe a + oe b)) + dd (pt (op a b)) (pt (oc b))))) + ∑ i ∈ range 23, ∑ i_1 ∈ range (fl (uf i)), -((if i < 8 then 1 else l) * chg i) * fc (uf i) i_1 * ov (oe a + oe b) (fx (uf i) i_1) (dd (pt (op a b)) (RR i)))
  · simp only [oh, RR, dd_pt, mul_left_comm (vol _)]
lemma eri_ok {a b c d} (A : a ∈ range nh) (B : b ∈ range nh) (C : c ∈ range nh) (D : d ∈ range nh) : ∑ k ∈ range 22, fc 0 k * Wb (fx 0 k) (mX (og a) (og b)) (mX (og c) (og d)) = eri a b c d := by
  have m : ∀ {a b}, a ∈ range nh → b ∈ range nh → mX (og a) (og b) = ok a b • toX (gS (oe a + oe b) (pt (op a b))) := fun A B => by
    --> A : a✝ ∈ range nh;  B : b✝ ∈ range nh
    --> ⊢ mX (og a✝) (og b✝) = ok a✝ b✝ • toX (gS (oe a✝ + oe b✝) (pt (op a✝ b✝)))
    ext x; /-> x : Space  ⊢ ↑(mX (og a✝) (og b✝)) x = ↑(ok a✝ b✝ • toX (gS (oe a✝ + oe b✝) (pt (op a✝ b✝)))) x -/ simp [mX_ap, og_ap F A, og_ap F B, og_pr F A B, gS_ap (add_pos (oe_p F A) (oe_p F B))]
  have s := add_pos (oe_p F A) (oe_p F B); have t := add_pos (oe_p F C) (oe_p F D)
  --> s : 0 < oe a + oe b;  t : 0 < oe c + oe d
  simp only [eri, mul_sum]; refine sum_congr rfl fun k hk => ?_
  --> k : ℕ;  hk : k ∈ range 22
  --> ⊢ … = oS a b * oS c d * e2t k (1 / (oe a + oe b) + 1 / (oe c + oe d)) (∑ k ∈ range 3, (op a b k - op c d k) ^ 2)
  have w := F.2.2.1.1 k (mem_range.1 hk)
  --> w : 0 ≤ fx 0 k
  have o : ∀ a b, oS a b = vol (oe a + oe b) * ok a b := fun _ _ => rfl
  rw [m A B, m C D, LinearMap.map_smul₂, map_smul, Wb_g w t, toX_ap, gS_ap s, ga_ov (by positivity), dd_pt]
  --> ⊢ fc 0 k * ok a b • ok c d • (vol (fx 0 k + (oe c + oe d)) * ov (oe a + oe b) (fx 0 k * (oe c + oe d) / (fx 0 k + (oe c + oe d))) …) = oS a b * oS c d * e2t k (1 / (oe a + oe b) + 1 / (oe c + oe d)) (∑ k ∈ range 3, (op a b k - op c d k) ^ 2)
  simp only [o, e2t, ov, smul_eq_mul]
  generalize oe a + oe b = p at *; generalize oe c + oe d = q at *; generalize fx 0 k = e at *
  --> p : ℝ;  s : 0 < p;  q : ℝ;  t : 0 < q;  e : ℝ;  w : 0 ≤ e
  --> ⊢ fc 0 k * (ok a b * (ok c d * (vol (e + q) * (vol (p + e * q / (e + q)) * rexp (-(p * (e * q / (e + q)) / (p + e * q / (e + q)) * ∑ k ∈ range 3, (op a b k - op c d k) ^ 2)))))) = vol p * ok a b * (vol q * ok c d) * (fc 0 k * (1 / (1 + e * (1 / p + 1 / q)) * √(1 / (1 + e * (1 / p + 1 / q))) * rexp (-(e * (1 / (1 + e * (1 / p + 1 / q))) * ∑ k ∈ range 3, (op a b k - op c d k) ^ 2))))
  have v : vol (e+q) * vol (p+e*q/(e+q)) = vol p * vol q * √(1/(1+e*(1/p+1/q)))^3 := by
    simp (disch := positivity) only [vol_eq, ← mul_pow, ← sqrt_mul]; congr 2; field_simp; /-> ⊢ q * p + e * (q + p) = (e + q) * p + e * q -/ ring
  rw [pow_succ, sq_sqrt (by positivity)] at v
  --> v : … = vol p * vol q * (1 / (1 + e * (1 / p + 1 / q)) * √(1 / (1 + e * (1 / p + 1 / q))))
  rw [← mul_assoc (vol _), v, show p*(e*q/(e+q))/(p+e*q/(e+q)) = e*(1/(1+e*(1/p+1/q))) by field_simp; ring]; /-> ⊢ fc 0 k * (ok a b * (ok c d * (vol p * vol q * (1 / (1 + e * (1 / p + 1 / q)) * √(1 / (1 + e * (1 / p + 1 / q)))) * …))) = vol p * ok a b * (vol q * ok c d) * (fc 0 k * (1 / (1 + e * (1 / p + 1 / q)) * √(1 / (1 + e * (1 / p + 1 / q))) * rexp (-(e * (1 / (1 + e * (1 / p + 1 / q))) * ∑ k ∈ range 3, (op a b k - op c d k) ^ 2)))) -/ ring
lemma upper {l E} (hl : 0 ≤ l) (H : ∀ ψ, Gd ψ → Pauli 17 ψ → Nm ψ = 1 → E ≤ En l ψ) : E ≤ upp l := by
  have O : ON 17 fun i : Fin (32+1) => ob (i.val%17) := fun a b h => by
    --> a b : Fin (32 + 1);  h : ↑a < 17 ↔ ↑b < 17
    --> ⊢ (ip ((fun i => ob (↑i % 17)) a)) ((fun i => ob (↑i % 17)) b) = if a = b then 1 else 0
    rw [ob_on F (Nat.mod_lt _ (by simp)) (Nat.mod_lt _ (by simp))]; /-> ⊢ (if ↑a % 17 = ↑b % 17 then 1 else 0) = if a = b then 1 else 0 -/ exact if_congr (by omega) rfl rfl
  have U : ∀ x, (∀ a, 0 < ‖x - RR a‖) → U1 l x ≤ UV l x := fun x h => by
    --> x : Space;  h : ∀ (a : ℕ), 0 < ‖x - RR a‖  ⊢ U1 l x ≤ UV l x
    simp only [UV, mul_assoc, ← mul_sum, ← fit_g]
    --> ⊢ U1 l x ≤ ∑ i ∈ range 23, -((if i < 8 then 1 else l) * chg i) * fit (uf i) ‖x - RR i‖
    rw [U1, show 23 = 8+15 from rfl, sum_range_add _ 8 15]; apply add_le_add <;> refine sum_le_sum fun i hi => ?_
    --> i : ℕ;  hi : i ∈ range 8
    --> ⊢ -chg i * (1 / ‖x - RR i‖) ≤ -((if i < 8 then 1 else l) * chg i) * fit (uf i) ‖x - RR i‖
    · simp only [uf, if_pos (mem_range.1 hi), one_mul]; /-> ⊢ -chg i * (1 / ‖x - RR i‖) ≤ -chg i * fit 3 ‖x - RR i‖ -/ exact mul_le_mul_of_nonpos_left (couL F (f := 0) (by simp) (h i)) (by linarith [chg_nn hi])
    --> i : ℕ;  hi : i ∈ range 15
    --> ⊢ -(l * chg (8 + i)) * cou 1 ‖x - RR (8 + i)‖ ≤ -((if 8 + i < 8 then 1 else l) * chg (8 + i)) * fit (uf (8 + i)) ‖x - RR (8 + i)‖
    · simp only [uf, if_neg (show ¬ 8+i < 8 by omega)]; split_ifs
      --> h✝ : 0 < chg (8 + i)
      --> ⊢ -(l * chg (8 + i)) * cou 1 ‖x - RR (8 + i)‖ ≤ -(l * chg (8 + i)) * fit 2 ‖x - RR (8 + i)‖
      · exact mul_le_mul_of_nonpos_left (softL F (norm_nonneg _)) (by nlinarith)
      --> h✝ : ¬0 < chg (8 + i)
      --> ⊢ -(l * chg (8 + i)) * cou 1 ‖x - RR (8 + i)‖ ≤ -(l * chg (8 + i)) * fit 1 ‖x - RR (8 + i)‖
      · exact mul_le_mul_of_nonneg_left (softU F (norm_nonneg _)) (by nlinarith)
  have M := O.hf (UV_T F l) 22 (fc 0) (fx 0) (fun k h => F.2.2.1.1 k (mem_range.1 h)) (0.5+132*eps) (E - (enn + l*cnuc)) fun ψ G P N => by
    --> ψ : Cf 32 → ℝ;  G : Gd ψ;  P : Pauli 17 ψ;  N : Nm ψ = 1
    --> ⊢ E - (enn + l * cnuc) ≤ (0.5 + 132 * eps) * ∑ i, Ki ψ i + mean (fun x => ∑ i, UV l (x i) + ∑ k ∈ range 22, fc 0 k * ∑ i, ∑ j < i, ga (fx 0 k) (x i) (x j)) ψ
    have := (UV_T F l).1.continuous
    --> this : Continuous (UV l)
    choose! v L V using fun i j (h : j ∈ Iio i) => G.hardy i (· j) (by fun_prop) fun x z => Function.update_of_ne (mem_Iio.1 h).ne _ _
    --> v : Fin (32 + 1) → Fin (32 + 1) → ℝ;  L : ∀ (i j : Fin (32 + 1)), j ∈ Iio i → v i j ≤ 4 * Ki ψ i
    --> V : ∀ (i j : Fin (32 + 1)), j ∈ Iio i → HI (fun x => (dd (x i) (x j))⁻¹ * ψ x ^ 2) (v i j)
    have a := (Pot_H G l).ale (((G.N.mul (enn + l*cnuc)).add (G.m (f := fun x => ∑ i, UV l (x i) + ∑ k ∈ range 22, fc 0 k * ∑ i, ∑ j ∈ Iio i, ga (fx 0 k) (x i) (x j)) (by fun_prop))).add ((HI.sum univ fun i _ => HI.sum _ (V i)).mul eps)) (ae_ok.mono fun x h => by
      --> x : Cf 32;  h : ∀ (i : Fin (32 + 1)), (∀ (a : ℕ), 0 < ‖x i - RR a‖) ∧ ∀ j ∈ Iio i, 0 < ‖x i - x j‖
      --> ⊢ Pot l x * ψ x ^ 2 ≤ (enn + l * cnuc) * ψ x ^ 2 + (∑ i, UV l (x i) + …) * ψ x ^ 2 + eps * ∑ i, ∑ i_1 < i, (dd (x i) (x i_1))⁻¹ * ψ x ^ 2
      simp only [← sum_mul, ← mul_assoc, ← add_mul]; refine mul_le_mul_of_nonneg_right ?_ (sq_nonneg _)
      --> ⊢ Pot l x ≤ enn + l * cnuc + … + eps * ∑ i, ∑ i_1 < i, (dd (x i) (x i_1))⁻¹
      have a := sum_le_sum (s := univ) fun i _ => U _ (h i).1
      --> a : ∑ i, U1 l (x i) ≤ ∑ i, UV l (x i)
      have b := sum_le_sum (s := univ) fun i _ => sum_le_sum fun j hj => nucU F ((h i).2 j hj)
      --> b : ∑ i, ∑ i_1 < i, 1 / ‖x i - x i_1‖ ≤ ∑ i, ∑ i_1 < i, (fit 0 ‖x i - x i_1‖ + eps * (‖x i - x i_1‖ ^ 2)⁻¹)
      have g : ∀ x y : Space, fit 0 ‖x-y‖ = ∑ k ∈ range 22, fc 0 k * ga (fx 0 k) x y := fun x y => by rw [norm_sub_rev]; /-> h : ∀ (i : Fin (32 + 1)), (∀ (a : ℕ), 0 < ‖x✝ i - RR a‖) ∧ ∀ j ∈ Iio i, 0 < ‖x✝ i - x✝ j‖;  a : ∑ i, U1 l (x✝ i) ≤ ∑ i, UV l (x✝ i);  b : ∑ i, ∑ i_1 < i, 1 / ‖x✝ i - x✝ i_1‖ ≤ ∑ i, ∑ i_1 < i, (fit 0 ‖x✝ i - x✝ i_1‖ + eps * (‖x✝ i - x✝ i_1‖ ^ 2)⁻¹);  x y : Space  ⊢ fit 0 ‖y - x‖ = ∑ k ∈ range 22, fc 0 k * ga (fx 0 k) x y -/ rfl
      simp only [g, sum_add_distrib, sum_comm (t := range 22), ← mul_sum] at b
      --> b : ∑ i, ∑ i_1 < i, 1 / ‖x i - x i_1‖ ≤ ∑ x_1 ∈ range 22, fc 0 x_1 * ∑ i, ∑ i_1 < i, ga (fx 0 x_1) (x i) (x i_1) + eps * ∑ i, ∑ i_1 < i, (‖x i - x i_1‖ ^ 2)⁻¹
      simp only [Pot, dd]; /-> ⊢ enn + l * cnuc + ∑ i, U1 l (x i) + ∑ i, ∑ j < i, 1 / ‖x i - x j‖ ≤ … + eps * ∑ i, ∑ i_1 < i, (‖x i - x i_1‖ ^ 2)⁻¹ -/ linarith)
    --> a : mean (Pot l) ψ ≤ (enn + l * cnuc) * Nm ψ + mean (fun x => ∑ i, UV l (x i) + ∑ k ∈ range 22, fc 0 k * ∑ i, ∑ j < i, ga (fx 0 k) (x i) (x j)) ψ + eps * ∑ i, ∑ i_1 < i, v i i_1
    have b : ∑ i, ∑ j ∈ Iio i, v i j ≤ 132 * ∑ i, Ki ψ i := by
      rw [mul_sum]; refine sum_le_sum fun i _ => (sum_le_sum (L i)).trans ?_
      --> i : Fin (32 + 1);  x✝ : i ∈ univ  ⊢ ∑ i_1 < i, 4 * Ki ψ i ≤ 132 * Ki ψ i
      simp; /-> ⊢ ↑↑i * (4 * Ki ψ i) ≤ 132 * Ki ψ i -/ nlinarith [Ki_nn (ψ := ψ) i, show (i.val : ℝ) < 33 by exact_mod_cast i.2]
    have c := H ψ G P N
    --> c : E ≤ En l ψ
    rw [En] at c; rw [N] at a; /-> a : mean (Pot l) ψ ≤ (enn + l * cnuc) * 1 + … + eps * ∑ i, ∑ i_1 < i, v i i_1;  c : E ≤ 1 / 2 * ∑ i, Ki ψ i + mean (Pot l) ψ -/ linarith [mul_le_mul_of_nonneg_left b eps_p.le]
  --> M : E - (enn + l * cnuc) ≤ ∑ i, (ip (ob (↑i % 17))) ((Ho (0.5 + 132 * eps) (UV l)) (ob (↑i % 17))) + ∑ k ∈ range 22, fc 0 k * ((∑ i, ∑ j, JK 17 (fun i => ob (↑i % 17)) (fx 0 k) i j) / 2)
  have a : ∑ i : Fin (32+1), ip (ob (i.val%17)) (Ho (0.5+132*eps) (UV l) (ob (i.val%17))) = ∑ a ∈ range nh, ∑ b ∈ range nh, dt a b * oh l a b := by
    simp only [ob, map_sum (Ho _ _), map_smul (Ho _ _), bil ip _ _ _ _ _ _ (oh_ok F l)]
    --> ⊢ ∑ i, ∑ a ∈ range nh, oo (↑i % 17) a * ∑ b ∈ range nh, oo (↑i % 17) b * oh l a b = …
    simp only [mul_sum, ← dt_eq, sum_mul, mul_assoc, sum_comm (s := (univ : Finset (Fin (32+1))))]
  have m : ∀ i j, mX (ob i) (ob j) = ∑ a ∈ range nh, ∑ b ∈ range nh, (oo i a * oo j b) • mX (og a) (og b) := fun i j => by
    --> i j : ℕ  ⊢ mX (ob i) (ob j) = ∑ a ∈ range nh, ∑ b ∈ range nh, (oo i a * oo j b) • mX (og a) (og b)
    ext x; rw [mX_ap, ob, ob, SS_sum, SS_sum, sum_mul_sum]; /-> x : Space  ⊢ ∑ i_1 ∈ range nh, ∑ j_1 ∈ range nh, (oo i i_1 • og i_1) x * (oo j j_1 • og j_1) x = ↑(∑ a ∈ range nh, …) x -/ simp [mX_ap, mul_mul_mul_comm]
  have W : ∀ i j u v, ∑ k ∈ range 22, fc 0 k * Wb (fx 0 k) (mX (ob i) (ob j)) (mX (ob u) (ob v)) = S4 fun a b c d => eri a b c d * (oo i a * oo j b * (oo u c * oo v d)) := fun i j u v => by
    --> i j u v : ℕ
    --> ⊢ ∑ k ∈ range 22, fc 0 k * ((Wb (fx 0 k)) (mX (ob i) (ob j))) (mX (ob u) (ob v)) = S4 fun a b c d => eri a b c d * (oo i a * oo j b * (oo u c * oo v d))
    simp only [m, LinearMap.map_sum₂]; simp only [map_sum, mul_sum]
    --> ⊢ ∑ x ∈ range 22, ∑ x_1 ∈ range nh, ∑ x_2 ∈ range nh, ∑ x_3 ∈ range nh, ∑ i_1 ∈ range nh, fc 0 x * ((Wb (fx 0 x)) ((oo i x_1 * oo j x_2) • mX (og x_1) (og x_2))) ((oo u x_3 * oo v i_1) • mX (og x_3) (og i_1)) = …
    refine (S4_sum _ _).trans (S4_cg fun a A b B c C d D => ?_)
    --> a : ℕ;  A : a ∈ range nh;  b : ℕ;  B : b ∈ range nh;  c : ℕ;  C : c ∈ range nh;  d : ℕ
    --> D : d ∈ range nh
    --> ⊢ ∑ i_1 ∈ range 22, fc 0 i_1 * ((Wb (fx 0 i_1)) ((oo i a * oo j b) • mX (og a) (og b))) ((oo u c * oo v d) • mX (og c) (og d)) = …
    rw [← eri_ok F A B C D, sum_mul]; /-> ⊢ … = ∑ i_1 ∈ range 22, fc 0 i_1 * ((Wb (fx 0 i_1)) (mX (og a) (og b))) (mX (og c) (og d)) * … -/ exact sum_congr rfl fun _ _ => by simp; /-> x✝ : x✝¹ ∈ range 22  ⊢ fc 0 x✝¹ * (oo u c * oo v d * (oo i a * oo j b * ((Wb (fx 0 x✝¹)) (mX (og a) (og b))) (mX (og c) (og d)))) = fc 0 x✝¹ * ((Wb (fx 0 x✝¹)) (mX (og a) (og b))) (mX (og c) (og d)) * … -/ ring
  have J : ∀ i j : Fin (32+1), ∑ k ∈ range 22, fc 0 k * JK 17 (fun i : Fin (32+1) => ob (i.val%17)) (fx 0 k) i j = S4 fun a b c d => eri a b c d * (oo (i.val%17) a * oo (i.val%17) b * (oo (j.val%17) c * oo (j.val%17) d) - if i.val/17 = j.val/17 then oo (i.val%17) a * oo (j.val%17) b * (oo (i.val%17) c * oo (j.val%17) d) else 0) := fun i j => by
    --> i j : Fin (32 + 1)
    --> ⊢ ∑ k ∈ range 22, fc 0 k * JK 17 (fun i => ob (↑i % 17)) (fx 0 k) i j = S4 fun a b c d => eri a b c d * (oo (↑i % 17) a * oo (↑i % 17) b * (oo (↑j % 17) c * oo (↑j % 17) d) - if ↑i / 17 = ↑j / 17 then oo (↑i % 17) a * oo (↑j % 17) b * (oo (↑i % 17) c * oo (↑j % 17) d) else 0)
    simp only [JK, show (i.val < 17 ↔ j.val < 17) ↔ i.val/17 = j.val/17 by omega]
    --> ⊢ ∑ x ∈ range 22, fc 0 x * (((Wb (fx 0 x)) (mX (ob (↑i % 17)) (ob (↑i % 17)))) (mX (ob (↑j % 17)) (ob (↑j % 17))) - if ↑i / 17 = ↑j / 17 then ((Wb (fx 0 x)) (mX (ob (↑i % 17)) (ob (↑j % 17)))) (mX (ob (↑i % 17)) (ob (↑j % 17))) else 0) = …
    split_ifs <;> simp only [sub_zero, mul_sub, sum_sub_distrib, W, S4]
  have b : ∑ k ∈ range 22, fc 0 k * ∑ i, ∑ j, JK 17 (fun i : Fin (32+1) => ob (i.val%17)) (fx 0 k) i j = S4 fun a b c d => eri a b c d * xc a b c d := by
    simp only [mul_sum, sum_comm (s := range 22), J, S4_sum]; refine S4_cg fun a _ b _ c _ d _ => ?_
    --> a : ℕ;  x✝³ : a ∈ range nh;  b : ℕ;  x✝² : b ∈ range nh;  c : ℕ;  x✝¹ : c ∈ range nh;  d : ℕ
    --> x✝ : d ∈ range nh
    --> ⊢ ∑ i, ∑ i_1, eri a b c d * (oo (↑i % 17) a * oo (↑i % 17) b * (oo (↑i_1 % 17) c * oo (↑i_1 % 17) d) - if ↑i / 17 = ↑i_1 / 17 then oo (↑i % 17) a * oo (↑i_1 % 17) b * (oo (↑i % 17) c * oo (↑i_1 % 17) d) else 0) = eri a b c d * xc a b c d
    simp only [← mul_sum, sum_sub_distrib, ← sum_mul, dt_eq, xc]; congr 2
    --> ⊢ (∑ x, ∑ x_1, if ↑x / 17 = ↑x_1 / 17 then oo (↑x % 17) a * oo (↑x_1 % 17) b * (oo (↑x % 17) c * oo (↑x_1 % 17) d) else 0) = ∑ s ∈ range 2, dm s a c * dm s b d
    rw [s33' fun s i => ∑ j : Fin (32+1), if s = j.val/17 then oo i a * oo (j.val%17) b * (oo i c * oo (j.val%17) d) else 0]
    --> ⊢ (∑ s ∈ range 2, ∑ i ∈ range (17 - s), ∑ j, if s = ↑j / 17 then oo i a * oo (↑j % 17) b * (oo i c * oo (↑j % 17) d) else 0) = ∑ s ∈ range 2, dm s a c * dm s b d
    refine sum_congr rfl fun s hs => ?_
    --> s : ℕ;  hs : s ∈ range 2  ⊢ (∑ i ∈ range (17 - s), …) = dm s a c * dm s b d
    rw [dm, dm, sum_mul_sum]; refine sum_congr rfl fun i _ => ?_
    --> i : ℕ;  x✝ : i ∈ range (17 - s)
    --> ⊢ (∑ j, …) = ∑ j ∈ range (17 - s), oo i a * oo i c * (oo j b * oo j d)
    rw [s33' fun t j => if s = t then oo i a * oo j b * (oo i c * oo j d) else 0]
    --> ⊢ (∑ s_1 ∈ range 2, ∑ i_1 ∈ range (17 - s_1), if s = s_1 then oo i a * oo i_1 b * (oo i c * oo i_1 d) else 0) = …
    simp only [sum_ite_irrel, sum_const_zero, sum_ite_eq, if_pos hs]; /-> ⊢ ∑ x ∈ range (17 - s), oo i a * oo x b * (oo i c * oo x d) = … -/ exact sum_congr rfl fun _ _ => by ring
  simp only [← mul_div_assoc, ← sum_div] at M
  --> M : E - (enn + l * cnuc) ≤ … + (∑ i ∈ range 22, fc 0 i * ∑ i_1, ∑ j, JK 17 (fun i => ob (↑i % 17)) (fx 0 i) i_1 j) / 2
  rw [a, b, e2_eq] at M; rw [upp]; /-> M : E - (enn + l * cnuc) ≤ ∑ a ∈ range nh, ∑ b ∈ range nh, dt a b * oh l a b + (2 * ∑ a ∈ range nh, ∑ c ∈ range (a + 1), 2 * wt a c * eac a c) / 2  ⊢ E ≤ enn + l * cnuc + ∑ a ∈ range nh, ∑ b ∈ range nh, dt a b * oh l a b + ∑ a ∈ range nh, ∑ c ∈ range (a + 1), 2 * wt a c * eac a c -/ linarith
lemma bounds : (low 1 - upp 0) / 36 ≤ quantity ∧ quantity ≤ (upp 1 - low 0) / 17.5 := by
  let S := {ψ | (molecule 33 17 nuclei).IsState ψ}
  have G : ∀ ψ ∈ S, Gd (n := 32) ψ := fun ψ h => ⟨h.1, h.2.1⟩
  have e : ∀ l, ∀ ψ ∈ S, ∫ x, (kinetic (fun _ => 1) ψ x + Pot l x * ψ x^2) = En l ψ := fun l ψ h =>
    ((((HI.sum univ fun i _ => HI.sum univ fun k _ => (G ψ h).D i k).mul (1/2)).add (Pot_H (G ψ h) l)).cg fun x => by simp only [kinetic, dN, ee, ← sum_div]; ring).2
  --> e : ∀ (l : ℝ), ∀ ψ ∈ S, ∫ (x : Fin 33 → Space), kinetic (fun x => 1) ψ x + Pot l x * ψ x ^ 2 = En l ψ
  have q : quantity = sInf (En 1 '' S) - sInf (En 0 '' S) := by
    refine congrArg₂ (sInf · - sInf ·) (Set.image_congr fun ψ h => ?_) (Set.image_congr fun ψ h => ?_) <;> rw [← e _ ψ h] <;> simp only [Pot_eq, one_mul, zero_mul, add_zero] <;> rfl
  have A : ∀ l, ∀ ψ ∈ S, En l ψ = (1-l) * En 0 ψ + l * En 1 ψ := fun l ψ h => by
    --> l : ℝ;  ψ : (Fin 33 → Space) → ℝ;  h : ψ ∈ S  ⊢ En l ψ = (1 - l) * En 0 ψ + l * En 1 ψ
    have : mean (Pot l) ψ = _ := ((((Pot_H (G ψ h) 0).mul (1-l)).add ((Pot_H (G ψ h) 1).mul l)).cg fun x => by simp only [Pot_eq]; ring).2
    --> this : mean (Pot l) ψ = (1 - l) * mean (Pot 0) ψ + l * mean (Pot 1) ψ
    simp only [En]; rw [this]; /-> ⊢ 1 / 2 * ∑ i, Ki ψ i + ((1 - l) * mean (Pot 0) ψ + l * mean (Pot 1) ψ) = (1 - l) * (1 / 2 * ∑ i, Ki ψ i + mean (Pot 0) ψ) + l * (1 / 2 * ∑ i, Ki ψ i + mean (Pot 1) ψ) -/ ring
  have L := fun p hp ψ h => (lower F (p := p) hp (G ψ h) h.2.2.1 h.2.2.2).trans_eq (A _ ψ h)
  --> L : ∀ p < 2, ∀ ψ ∈ S, low p ≤ (1 - lam p) * En 0 ψ + lam p * En 1 ψ
  have L0 := L 0 (by simp); have L1 := L 1 (by simp)
  --> L0 : ∀ ψ ∈ S, low 0 ≤ (1 - lam 0) * En 0 ψ + lam 0 * En 1 ψ
  --> L1 : ∀ ψ ∈ S, low 1 ≤ (1 - lam 1) * En 0 ψ + lam 1 * En 1 ψ
  norm_num [lam] at L0 L1
  --> L0 : ∀ ψ ∈ S, low 0 + 33 / 2 * En 1 ψ ≤ 35 / 2 * En 0 ψ
  --> L1 : ∀ ψ ∈ S, 35 * En 0 ψ + low 1 ≤ 36 * En 1 ψ
  rw [show (17.5:ℝ) = 35/2 by norm_num]
  --> ⊢ (low 1 - upp 0) / 36 ≤ quantity ∧ quantity ≤ (upp 1 - low 0) / (35 / 2)
  have U : ∀ l E, 0 ≤ l → (∀ ψ ∈ S, E ≤ En l ψ) → E ≤ upp l := fun l E h H => upper F h fun ψ G P N => H ψ ⟨G.s, G.c, P, N⟩
  have N : S.Nonempty := by
    by_contra h; /-> h : ¬S.Nonempty  ⊢ False -/ linarith [U 0 (upp 0 + 1) le_rfl fun ψ k => (h ⟨ψ, k⟩).elim]
  have B0 : ∀ ψ ∈ S, sInf (En 0 '' S) ≤ En 0 ψ := fun ψ h => csInf_le ⟨(36 * low 0 + 33/2 * low 1)*2/105, Set.forall_mem_image.2 fun ψ h => by linarith [L0 ψ h, L1 ψ h]⟩ ⟨ψ, h, rfl⟩
  have B1 : ∀ ψ ∈ S, sInf (En 1 '' S) ≤ En 1 ψ := fun ψ h => csInf_le ⟨(35 * low 0 + 35/2 * low 1)*2/105, Set.forall_mem_image.2 fun ψ h => by linarith [L0 ψ h, L1 ψ h]⟩ ⟨ψ, h, rfl⟩
  have a : (35 * sInf (En 0 '' S) + low 1)/36 ≤ sInf (En 1 '' S) := le_csInf (N.image _) (Set.forall_mem_image.2 fun ψ h => by linarith [B0 ψ h, L1 ψ h])
  have b : (33/2 * sInf (En 1 '' S) + low 0)*2/35 ≤ sInf (En 0 '' S) := le_csInf (N.image _) (Set.forall_mem_image.2 fun ψ h => by linarith [B1 ψ h, L0 ψ h])
  have := U 0 _ le_rfl B0; have := U 1 _ zero_le_one B1
  --> this✝ : sInf (En 0 '' S) ≤ upp 0;  this : sInf (En 1 '' S) ≤ upp 1
  constructor <;> linarith
end
end
theorem main : Facts → Claim (-1.252821316) ∧ ¬Claim (2.630595966) := fun F =>
  ⟨le_trans F.2.2.2.2.2.2.2.2.2.2.2.2.2.2.2.2.2.2.1.1 (bounds F).1, not_le.2 ((bounds F).2.trans_lt F.2.2.2.2.2.2.2.2.2.2.2.2.2.2.2.2.2.2.1.2)⟩
```
